# C₅H₁₃BeN: kinetic energy: bounds proved in Lean

## Problem

I want rigorous lower and upper bounds on the electrons' kinetic energy in the ground state of the cluster C₅H₁₃BeN. That is the mean of Σ pᵢ²/2, in hartree. The Hamiltonian is the nonrelativistic Coulomb one, with fixed point nuclei, whose positions the Lean file below gives in bohr. If the lowest level is degenerate, I want the least value over its real wave functions.

## Result

The exact value is between 129.2604 and 510.0446. The bounds differ by 75% of the upper one.

## The claim in Lean 4

```lean
import Mathlib

open MeasureTheory

abbrev Space := EuclideanSpace ℝ (Fin 3)

/-- `N` quantum particles: their masses, their potential energy, and a condition on their wave function. -/
structure Particles (N : ℕ) where
  mass : Fin N → ℝ
  potential : (Fin N → Space) → ℝ
  Allowed : ((Fin N → Space) → ℝ) → Prop

def Particles.IsState {N : ℕ} (S : Particles N) (ψ : (Fin N → Space) → ℝ) : Prop :=
  ContDiff ℝ (⊤ : ℕ∞) ψ ∧ HasCompactSupport ψ ∧ S.Allowed ψ ∧ ∫ x, ψ x ^ 2 = 1

noncomputable def kinetic {N : ℕ} (mass : Fin N → ℝ) (ψ : (Fin N → Space) → ℝ)
    (x : Fin N → Space) : ℝ :=
  ∑ i, ∑ k, fderiv ℝ ψ x (Pi.single i (EuclideanSpace.single k 1)) ^ 2 / (2 * mass i)

noncomputable def Particles.energy {N : ℕ} (S : Particles N) (ψ : (Fin N → Space) → ℝ) : ℝ :=
  ∫ x, (kinetic S.mass ψ x + S.potential x * ψ x ^ 2)

noncomputable def Particles.groundEnergy {N : ℕ} (S : Particles N) : ℝ :=
  sInf (S.energy '' {ψ | S.IsState ψ})

/-- The Pauli principle for electrons, of which the first `up` have spin up and the rest spin down. -/
def Pauli {N : ℕ} (up : ℕ) (ψ : (Fin N → Space) → ℝ) : Prop :=
  ∀ i j : Fin N, i ≠ j → (i.val < up ↔ j.val < up) → ∀ x, ψ (x ∘ Equiv.swap i j) = -ψ x

/-- The Coulomb energy of electrons at `x`, among nuclei given as (charge, position). -/
noncomputable def coulomb {N : ℕ} (nuclei : List (ℝ × Space)) (x : Fin N → Space) : ℝ :=
  ∑ i, ((∑ j ∈ Finset.Iio i, 1 / ‖x i - x j‖) - (nuclei.map fun n => n.1 / ‖x i - n.2‖).sum)

/-- The Coulomb repulsion of the nuclei, with each pair counted once. -/
noncomputable def nuclearRepulsion : List (ℝ × Space) → ℝ
  | [] => 0
  | n :: rest => (rest.map fun m => n.1 * m.1 / ‖n.2 - m.2‖).sum + nuclearRepulsion rest

/-- `N` electrons, `up` of them with spin up, among fixed nuclei. -/
noncomputable def molecule (N up : ℕ) (nuclei : List (ℝ × Space)) : Particles N where
  mass _ := 1
  potential x := coulomb nuclei x + nuclearRepulsion nuclei
  Allowed := Pauli up

/-- The same particles, with a further condition on their wave function. -/
def Particles.restrict {N : ℕ} (S : Particles N) (P : ((Fin N → Space) → ℝ) → Prop) : Particles N :=
  { S with Allowed := fun ψ => S.Allowed ψ ∧ P ψ }

/-- The same particles, with `V` added to their potential energy. -/
def Particles.perturb {N : ℕ} (S : Particles N) (V : (Fin N → Space) → ℝ) : Particles N :=
  { S with potential := fun x => S.potential x + V x }

/-- The energy levels, by the min-max principle. They are counted from 0, with multiplicity. -/
noncomputable def Particles.level {N : ℕ} (S : Particles N) (k : ℕ) : ℝ :=
  sInf {E | ∃ ψ : Fin (k + 1) → (Fin N → Space) → ℝ, ∀ c : Fin (k + 1) → ℝ, ∑ a, c a ^ 2 = 1 →
    S.IsState (∑ a, c a • ψ a) ∧ S.energy (∑ a, c a • ψ a) ≤ E}

noncomputable def mean {N : ℕ} (f ψ : (Fin N → Space) → ℝ) : ℝ :=
  ∫ x, f x * ψ x ^ 2

/-- The value of `A` in the ground state, or its least value if there are several: the lower limit of
`A ψ` as the energy of `ψ` tends to the lowest. -/
noncomputable def Particles.groundValue {N : ℕ} (S : Particles N) (A : ((Fin N → Space) → ℝ) → ℝ) : ℝ :=
  sSup {a | ∃ ε > 0, ∀ ψ, S.IsState ψ → S.energy ψ ≤ S.groundEnergy + ε → a ≤ A ψ}

noncomputable def nuclei : List (ℝ × Space) :=
  [(4, !₂[-3.28, 0.3, 0.401]), (6, !₂[-0.604, 0.548, -1.331]), (6, !₂[1.387, 2.516, -1.999]),
   (6, !₂[-0.451, -1.608, -3.237]), (7, !₂[-0.324, -0.501, 1.275]), (6, !₂[-0.054, 1.496, 3.113]),
   (6, !₂[1.498, -2.492, 1.73]), (1, !₂[-5.521, -0.073, 1.228]), (1, !₂[1.152, 3.059, -3.968]),
   (1, !₂[3.307, 1.77, -1.783]), (1, !₂[1.221, 4.225, -0.866]), (1, !₂[1.468, -2.344, -3.464]),
   (1, !₂[-1.077, -0.93, -5.074]), (1, !₂[-1.699, -3.153, -2.695]), (1, !₂[1.816, 2.384, 3.076]),
   (1, !₂[-1.473, 2.942, 2.744]), (1, !₂[-0.379, 0.75, 5.008]), (1, !₂[1.364, -3.111, 3.694]),
   (1, !₂[3.443, -1.858, 1.384]), (1, !₂[1.104, -4.111, 0.527])]

noncomputable def quantity : ℝ :=
  (molecule 54 27 nuclei).groundValue fun ψ => ∫ x, kinetic (fun _ => 1) ψ x

def Claim (bound : ℝ) : Prop :=
  bound ≤ quantity
```

## Numerical facts

These assertions were checked in ball arithmetic. The proof assumes them, as the proposition `Facts` about exact real numbers, with their definitions in the namespace `Numerics`. A body of `...` stands for an array in the certificate.

```python
bits = 64
def nb(s: Nat) -> Nat: ...
def nt(s: Nat) -> Nat: ...
def nx(s: Nat) -> Nat: ...
def nz(s: Nat) -> Nat: ...
def lo(s: Nat,b: Nat,k: Nat) -> Nat: ...
def hi(s: Nat,b: Nat,k: Nat) -> Nat: ...
def own(s: Nat,i: Nat,j: Nat,k: Nat) -> Nat: ...
def wat(s: Nat,k: Nat) -> Nat: ...
def kw(s: Nat,k: Nat,l: Nat) -> Nat: ...
def kq(s: Nat,p: Nat,q: Nat) -> Nat: ...
def la(s: Nat,p: Nat) -> Real: ...
def bc(s: Nat,p: Nat,k: Nat) -> Real: ...
def c0(i: Nat,p: Nat) -> Real: ...
def lw(s: Nat,k: Nat) -> Real: ...
def rw(s: Nat,k: Nat) -> Real: ...
def X(s: Nat,k: Nat,i: Nat) -> Real: ...
def eps(s: Nat) -> Real: ...
def kW(s: Nat) -> Real: ...
def kG(s: Nat) -> Real: ...
def lb(s: Nat,t: Nat) -> Real: ...
def rc(s: Nat,t: Nat) -> Real: ...
def cB(s: Nat,b: Nat) -> Real: ...
def nu(s: Nat,b: Nat) -> Real: ...
def Zb(s: Nat,j: Nat,b: Nat) -> Real: ...
def Co(s: Nat,i: Nat,p: Nat) -> Real: ...
def Zm(s: Nat,i: Nat,a: Nat) -> Real: ...
def Cm(s: Nat,i: Nat,a: Nat) -> Real: ...
def rr(i: Nat) -> Real: ...
def eH(s: Nat) -> Real: ...
def lam(s: Nat) -> Real: ...
def lt(s: Nat,j: Nat) -> Real: ...
def rk(s: Nat,j: Nat) -> Real: ...
def rq(s: Nat,j: Nat,a: Nat,b: Nat) -> Real: ...
def rs(s: Nat,b: Nat) -> Real: ...
def kv(s: Nat,a: Nat) -> Real: ...
def aH(s: Nat,a: Nat) -> Real: ...
def lom(s: Nat) -> Real: ...
def l2(s: Nat,j: Nat) -> Real: ...
def c2(s: Nat,j: Nat) -> Real: ...
def cr(s: Nat,a: Nat,p: Nat) -> Real: ...
def al(s: Nat,a: Nat) -> Real: ...
def Gp(s: Nat,a: Nat) -> Real: ...
def ep(s: Nat,a: Nat) -> Real: ...
def t1(s: Nat,a: Nat) -> Real: ...
def t2(s: Nat,a: Nat) -> Real: ...
def Zn(i: Nat) -> Nat:
    return 4 if i==0 else 6 if i==1 else 6 if i==2 else 6 if i==3 else 7 if i==4 else 6 if i==5 else 6 if i==6 else 1 if i==7 else 1 if i==8 else 1 if i==9 else 1 if i==10 else 1 if i==11 else 1 if i==12 else 1 if i==13 else 1 if i==14 else 1 if i==15 else 1 if i==16 else 1 if i==17 else 1 if i==18 else 1
def R0(i: Nat) -> Real:
    return -3.28 if i==0 else -0.604 if i==1 else 1.387 if i==2 else -0.451 if i==3 else -0.324 if i==4 else -0.054 if i==5 else 1.498 if i==6 else -5.521 if i==7 else 1.152 if i==8 else 3.307 if i==9 else 1.221 if i==10 else 1.468 if i==11 else -1.077 if i==12 else -1.699 if i==13 else 1.816 if i==14 else -1.473 if i==15 else -0.379 if i==16 else 1.364 if i==17 else 3.443 if i==18 else 1.104
def R1(i: Nat) -> Real:
    return 0.3 if i==0 else 0.548 if i==1 else 2.516 if i==2 else -1.608 if i==3 else -0.501 if i==4 else 1.496 if i==5 else -2.492 if i==6 else -0.073 if i==7 else 3.059 if i==8 else 1.77 if i==9 else 4.225 if i==10 else -2.344 if i==11 else -0.93 if i==12 else -3.153 if i==13 else 2.384 if i==14 else 2.942 if i==15 else 0.75 if i==16 else -3.111 if i==17 else -1.858 if i==18 else -4.111
def R2(i: Nat) -> Real:
    return 0.401 if i==0 else -1.331 if i==1 else -1.999 if i==2 else -3.237 if i==3 else 1.275 if i==4 else 3.113 if i==5 else 1.73 if i==6 else 1.228 if i==7 else -3.968 if i==8 else -1.783 if i==9 else -0.866 if i==10 else -3.464 if i==11 else -5.074 if i==12 else -2.695 if i==13 else 3.076 if i==14 else 2.744 if i==15 else 5.008 if i==16 else 3.694 if i==17 else 1.384 if i==18 else 0.527
hp = sqrt(pi)/2
def Nb() -> Nat: ...
def Nw() -> Nat: ...
def Nh() -> Nat: ...
def Nr() -> Nat: ...
def Nx() -> Nat: ...
def NB() -> Nat: ...
def NZ() -> Nat: ...
@table(20,3)
def Rn(i: Nat, k: Nat) -> Real:
    return R0(i) if k==0 else R1(i) if k==1 else R2(i)
@table(20,20)
def dn(i: Nat, j: Nat) -> Real:
    return sum((Rn(i,k)-Rn(j,k))**2 for k in range(3))
def p32(x: Real) -> Real:
    return x*sqrt(x)
def tw(i: Nat, j: Nat) -> Real:
    return 1 if j==i else 2
def kk(a: Real, b: Real, d: Real) -> Real:
    return exp(-(a*b/(a+b))*d)
def ov(a: Real, b: Real, d: Real) -> Real:
    return p32(pi/(a+b))*kk(a,b,d)
def ovl(a: Real, b: Real, d: Real) -> Real:
    return ov(a,b,d)*(6*(a*b/(a+b))-4*(a*b/(a+b))**2*d)
def ovll(a: Real, b: Real, d: Real) -> Real:
    return ov(a,b,d)*(60*(a*b/(a+b))**2-80*(a*b/(a+b))**3*d+16*(a*b/(a+b))**4*d**2)
def b0(x: Real) -> Real:
    r = sqrt(x)
    return boys(0,x) if x<0.0001 else hp*erf(r)/r
# Gaussian bases: s=0,1 for the two lower bounds on energies, s=2 for the Slater determinant
@table(3,Nb())
def ba(s: Nat, p: Nat) -> Real:
    return exp(la(s,p))
def bd(s: Nat, p: Nat, q: Nat) -> Real:
    return sum((bc(s,p,k)-bc(s,q,k))**2 for k in range(3))
@table(3,Nb(),Nb())
def pa(s: Nat, p: Nat, q: Nat) -> Real:
    return ba(s,p)+ba(s,q)
@table(3,Nb(),Nb(),3)
def pc(s: Nat, p: Nat, q: Nat, k: Nat) -> Real:
    return (ba(s,p)*bc(s,p,k)+ba(s,q)*bc(s,q,k))/pa(s,p,q)
@table(3,Nb(),Nb())
def pk(s: Nat, p: Nat, q: Nat) -> Real:
    return kk(ba(s,p),ba(s,q),bd(s,p,q))
def pd(s: Nat, p: Nat, q: Nat, r: Nat, t: Nat) -> Real:
    return sum((pc(s,p,q,k)-pc(s,r,t,k))**2 for k in range(3))
@table(3,Nb(),Nb())
def Sm(s: Nat, p: Nat, q: Nat) -> Real:
    return ov(ba(s,p),ba(s,q),bd(s,p,q))
def Tm(s: Nat, p: Nat, q: Nat) -> Real:
    return ovl(ba(s,p),ba(s,q),bd(s,p,q))
# Slater determinant
@table(27,27)
def Om(a: Nat, b: Nat) -> Real:
    return sum(c0(a,p)*c0(b,q)*Sm(2,p,q) for p in range(Nh()) for q in range(Nh()))
@table(27,27)
def Ug(k: Nat, a: Nat) -> Real:
    return (1 if a==k else 0)-sum((sum(Ug(j,b)*Om(b,k) for b in range(27))/sum(Ug(j,b)*Ug(j,c)*Om(b,c) for b in range(27) for c in range(27))*Ug(j,a) if j<k else 0) for j in range(k))
@table(27)
def Ng(k: Nat) -> Real:
    return sum(Ug(k,b)*Ug(k,c)*Om(b,c) for b in range(27) for c in range(27))
@table(27,Nh())
def Vg(k: Nat, p: Nat) -> Real:
    return sum(Ug(k,a)*c0(a,p) for a in range(27))/sqrt(Ng(k))
@table(Nh(),Nh())
def Dh(p: Nat, q: Nat) -> Real:
    return sum(Vg(k,p)*Vg(k,q) for k in range(27))
def hm(p: Nat, q: Nat) -> Real:
    return Tm(2,p,q)/2-sum(Zn(a)*(pk(2,p,q)*(2*pi/pa(2,p,q)*b0(pa(2,p,q)*sum((pc(2,p,q,k)-Rn(a,k))**2 for k in range(3))))) for a in range(20))
@table(Nh(),Nh())
def pe(p: Nat, q: Nat) -> Real:
    return pk(2,p,q)*pi/pa(2,p,q)
def eri(p: Nat, q: Nat, r: Nat, t: Nat) -> Real:
    return pe(p,q)*pe(r,t)*sqrt(4*pi/(pa(2,p,q)+pa(2,r,t)))*b0(pa(2,p,q)*pa(2,r,t)/(pa(2,p,q)+pa(2,r,t))*pd(2,p,q,r,t))
def e2(p: Nat, r: Nat) -> Real:
    return sum(tw(p,q)*sum(tw(r,t)*((4*Dh(p,q)*Dh(r,t)-Dh(p,r)*Dh(q,t)-Dh(p,t)*Dh(q,r))*eri(p,q,r,t)) for t in range(r+1)) for q in range(p+1))
EU = 2*sum(Dh(p,q)*hm(p,q) for p in range(Nh()) for q in range(Nh()))+sum(tw(p,r)*e2(p,r) for p in range(Nh()) for r in range(p+1))/2
assert all(0<Ng(k) for k in range(27))
# The one-body potential W
@table(2,Nw())
def wa(s: Nat, k: Nat) -> Real:
    return exp(lw(s,k))
@table(2,Nw())
def ww(s: Nat, k: Nat) -> Real:
    return abs(rw(s,k))
@table(2,Nw(),3)
def wc(s: Nat, k: Nat, x: Nat) -> Real:
    return Rn(wat(s,k),x)
def kin(s: Nat) -> Real:
    return lam(s)/2-1.001*eH(s)
assert all(0<eH(s) and 0<eps(s) and eps(s)<kin(s) and 0<kG(s) and all(wat(s,k)<20 for k in range(Nw())) for s in range(2))
# Radial inequalities on a grid
def gL(i: Nat, a: Real) -> Real:
    return exp(-a*rr(i)**2)
def gR(i: Nat, a: Real) -> Real:
    return exp(-a*rr(i+1)**2) if i<Nr() else 0
@table(2,20)
def ta(s: Nat, j: Nat) -> Real:
    return exp(lt(s,j))
@table(2,20)
def ck(s: Nat, j: Nat) -> Real:
    return abs(rk(s,j))
@table(2,20,20,7)
def qq(s: Nat, j: Nat, a: Nat, b: Nat) -> Real:
    return abs(rq(s,j,a,b))
@table(2,7)
def sw(s: Nat, b: Nat) -> Real:
    return abs(rs(s,b))
def Nf(t: Real, s: Real, d: Real) -> Real:
    return p32(1/(1+t*s))*exp(-(t/(1+t*s))*d)
@table(2,20,7,Nr()+1)
def NR(s: Nat, j: Nat, b: Nat, i: Nat) -> Real:
    return p32(1/(1+ta(s,j)*sw(s,b)))*gR(i,ta(s,j)/(1+ta(s,j)*sw(s,b)))
def ps(j: Nat, v: Real) -> Real:
    return v if j<18 else min(v,1)*v-min(v,1)**2/2
def VU(s: Nat, a: Nat, i: Nat) -> Real:
    return Zn(a)*(1/max(rr(i),(1/(aH(s,a)*rr(i+1)) if i<Nr() else rr(i)))+(aH(s,a)*rr(i+1)*gL(i,aH(s,a)) if i<Nr() else 1/rr(i))+Zn(a)/(4*eH(s))*gL(i,aH(s,a)))
assert rr(0)==0 and all(rr(i)<rr(i+1) for i in range(Nr())) and 0<rr(Nr()) and all(0<=rr(i) for i in range(Nr()+1))
assert all(a==b or 1<dn(a,b) for a in range(20) for b in range(20))
assert all(100<aH(s,a) and all(VU(s,a,i)<=kv(s,a)+sum((ww(s,k)*gR(i,wa(s,k)) if wat(s,k)==a else 0) for k in range(Nw()))+sum(ck(s,j)*ps(j,sum(qq(s,j,a,b)*NR(s,j,b,i) for b in range(7))) for j in range(20)) for i in range(Nr()+1)) for s in range(2) for a in range(20))
def om(s: Nat) -> Real:
    return exp(lom(s))
def a2(s: Nat, j: Nat) -> Real:
    return exp(l2(s,j))
def w1(s: Nat, i: Nat) -> Real:
    return (1/rr(i+1) if i<Nr() else 0)+0.000005-sum(ck(s,j)*gL(i,ta(s,j)) for j in range(20))
def w2(s: Nat, i: Nat) -> Real:
    return 0.00000001+sum(min(c2(s,j)*gL(i,a2(s,j)),c2(s,j)*gR(i,a2(s,j))) for j in range(14))
assert all(0<w1(s,i) and gL(i,om(s))**2<=w1(s,i)*w2(s,i) for s in range(2) for i in range(Nr()+1))
def cost(s: Nat, j: Nat) -> Real:
    return sum(qq(s,j,a,b)*qq(s,j,c,d)*Nf(ta(s,j),sw(s,b)+sw(s,d),dn(a,c)) for a in range(20) for b in range(7) for c in range(20) for d in range(7))/2+(27 if j<18 else 0)
# Core pairs
@table(2,7)
def cn(s: Nat, a: Nat) -> Real:
    return sum(cr(s,a,p)*cr(s,a,q)*Sm(s,11*a+p,11*a+q) for p in range(11) for q in range(11))
@table(2,7,11)
def cf(s: Nat, a: Nat, p: Nat) -> Real:
    return cr(s,a,p)/sqrt(cn(s,a))
def cw(s: Nat, a: Nat, b: Nat, p: Nat, q: Nat) -> Real:
    return cf(s,a,p)*cf(s,b,q)*pk(s,11*a+p,11*b+q)
def va(s: Nat, a: Nat, b: Nat, p: Nat, q: Nat, t: Real) -> Real:
    return pa(s,11*a+p,11*b+q)*t/(pa(s,11*a+p,11*b+q)+t)
def vw(s: Nat, a: Nat, b: Nat, p: Nat, q: Nat, t: Real) -> Real:
    return cw(s,a,b,p,q)*p32(pi/(pa(s,11*a+p,11*b+q)+t))
def Jp(s: Nat, a: Nat, b: Nat, t: Real) -> Real:
    return sum(vw(s,a,b,p,q,t)*sum(cw(s,a,b,u,v)*ov(va(s,a,b,p,q,t),pa(s,11*a+u,11*b+v),pd(s,11*a+p,11*b+q,11*a+u,11*b+v)) for u in range(11) for v in range(11)) for p in range(11) for q in range(11))
def rhg(s: Nat, a: Nat, t: Real, x: Real, y: Real, z: Real) -> Real:
    return sum(cw(s,a,a,u,v)*ov(t,pa(s,11*a+u,11*a+v),(x-pc(s,11*a+u,11*a+v,0))**2+(y-pc(s,11*a+u,11*a+v,1))**2+(z-pc(s,11*a+u,11*a+v,2))**2) for u in range(11) for v in range(11))
def v2t(s: Nat, a: Nat, p: Nat, q: Nat, u: Nat, v: Nat) -> Real:
    x = va(s,a,a,p,q,om(s))
    y = va(s,a,a,u,v,om(s))
    def c(k: Nat) -> Real:
        return (x*pc(s,11*a+p,11*a+q,k)+y*pc(s,11*a+u,11*a+v,k))/(x+y)
    return kk(x,y,pd(s,11*a+p,11*a+q,11*a+u,11*a+v))*rhg(s,a,x+y,c(0),c(1),c(2))
def V2(s: Nat, a: Nat) -> Real:
    return sum(vw(s,a,a,p,q,om(s))*sum(vw(s,a,a,u,v,om(s))*v2t(s,a,p,q,u,v) for u in range(11) for v in range(11)) for p in range(11) for q in range(11))
@table(2,7)
def J1(s: Nat, a: Nat) -> Real:
    return Jp(s,a,a,om(s))
@table(2,7,7)
def J2(s: Nat, a: Nat, b: Nat) -> Real:
    return 0.00000001*Jp(s,a,b,0)+sum(c2(s,j)*Jp(s,a,b,a2(s,j)) for j in range(14))
def Js(s: Nat, a: Nat) -> Real:
    return sum(abs(al(s,a)*al(s,b)*J2(s,a,b))+abs(al(s,b)*al(s,a)*J2(s,b,a)) for b in range(7))/2
assert all(0<cn(s,a) and 0<al(s,a) and 0<t1(s,a) and 0<t2(s,a) and ep(s,a)<=Gp(s,a)-al(s,a)*t1(s,a) and ep(s,a)<=2*Gp(s,a)-al(s,a)*(1-J1(s,a))*t2(s,a) and ep(s,a)<=al(s,a)*(2*J1(s,a)-(1-J1(s,a))/t2(s,a)-2*(V2(s,a)-J1(s,a)**2)/t1(s,a))-Js(s,a) for s in range(2) for a in range(7))
# Boxes
def xl(s: Nat, b: Nat, k: Nat) -> Real:
    return X(s,k,lo(s,b,k))
def xh(s: Nat, b: Nat, k: Nat) -> Real:
    return X(s,k,hi(s,b,k))
def vol(s: Nat, b: Nat) -> Real:
    return prod(xh(s,b,k)-xl(s,b,k) for k in range(3))
def Ws(s: Nat, b: Nat) -> Real:
    return sum(ww(s,k)*exp(-wa(s,k)*sum(max(0,max(xl(s,b,x)-wc(s,k,x),wc(s,k,x)-xh(s,b,x)))**2 for x in range(3))) for k in range(Nw()))
assert all(sum(ww(s,k)*exp(-wa(s,k)*900) for k in range(Nw()))<=kW(s) and all(X(s,x,0)+30<=wc(s,k,x) and wc(s,k,x)+30<=X(s,x,nx(s)) for k in range(Nw()) for x in range(3)) and all(b<nb(s) or Ws(s,b)<=kW(s) for b in range(nt(s))) for s in range(2))
assert all(own(s,i,j,k)<nt(s) and all(xl(s,own(s,i,j,k),x)<=X(s,x,(i if x==0 else j if x==1 else k)) and X(s,x,(i if x==0 else j if x==1 else k)+1)<=xh(s,own(s,i,j,k),x) for x in range(3)) for s in range(2) for i in range(nx(s)) for j in range(nx(s)) for k in range(nx(s)))
assert all(0<sum((1 if xh(s,b,k)<=xl(s,c,k) or xh(s,c,k)<=xl(s,b,k) else 0) for k in range(3)) for s in range(2) for b in range(nb(s)) for c in range(b))
def E1(a: Real, x: Real) -> Real:
    return hp/sqrt(a)*erf(sqrt(a)*x)
@table(2,Nw(),Nw())
def qa(s: Nat, k: Nat, l: Nat) -> Real:
    return wa(s,k)+wa(s,l)
@table(2,Nw(),Nw(),3)
def qc(s: Nat, k: Nat, l: Nat, x: Nat) -> Real:
    return (wa(s,k)*wc(s,k,x)+wa(s,l)*wc(s,l,x))/qa(s,k,l)
@table(2,Nw(),Nw())
def qw(s: Nat, k: Nat, l: Nat) -> Real:
    return tw(k,l)*(ww(s,k)*ww(s,l)*kk(wa(s,k),wa(s,l),sum((wc(s,k,x)-wc(s,l,x))**2 for x in range(3))))
@table(2,Nw(),3,Nx())
def EW(s: Nat, k: Nat, x: Nat, i: Nat) -> Real:
    return E1(wa(s,k),X(s,x,i)-wc(s,k,x))
@table(2,Nw(),Nw(),3,Nx())
def EQ(s: Nat, k: Nat, l: Nat, x: Nat, i: Nat) -> Real:
    return E1(qa(s,k,l),X(s,x,i)-qc(s,k,l,x)) if l<k+1 else 0
def IW(s: Nat, b: Nat) -> Real:
    return sum(ww(s,k)*prod(EW(s,k,x,hi(s,b,x))-EW(s,k,x,lo(s,b,x)) for x in range(3)) for k in range(Nw()))
def IQ(s: Nat, b: Nat) -> Real:
    return sum(qw(s,k,l)*prod(EQ(s,k,l,x,hi(s,b,x))-EQ(s,k,l,x,lo(s,b,x)) for x in range(3)) for k in range(Nw()) for l in range(k+1))
def EB(s: Nat, b: Nat) -> Real:
    return 9.859/max(xh(s,b,0)-xl(s,b,0),max(xh(s,b,1)-xl(s,b,1),xh(s,b,2)-xl(s,b,2)))**2
assert all(all(xl(s,b,k)<xh(s,b,k) and (xh(s,b,k)-xl(s,b,k))**2*EB(s,b)<=9.8596 for k in range(3)) and 0<cB(s,b) and 0<EB(s,b) and 0<eps(s)*EB(s,b)+kW(s)-Ws(s,b) and IW(s,b)-kW(s)*vol(s,b)+(IQ(s,b)-2*nu(s,b)*IW(s,b)+nu(s,b)**2*vol(s,b))/(eps(s)*EB(s,b)+kW(s)-Ws(s,b))<=cB(s,b)*vol(s,b)**2 for s in range(2) for b in range(nb(s)))
@table(2,16)
def gb(s: Nat, t: Nat) -> Real:
    return exp(lb(s,t))
@table(2,16)
def gc(s: Nat, t: Nat) -> Real:
    return abs(rc(s,t))
assert all(1<=((kin(s)-eps(s))*rr(i)**2+kG(s))*(0.0000001+sum(gc(s,t)*p32(pi/gb(s,t))*gR(i,1/(4*gb(s,t))) for t in range(16))) for s in range(2) for i in range(Nr()+1))
def E2(a: Real, x: Real) -> Real:
    return x*E1(a,x)+exp(-a*x**2)/(2*a)
@table(2,3,Nx(),Nx(),16)
def HT(s: Nat, x: Nat, i: Nat, j: Nat, t: Nat) -> Real:
    return E2(gb(s,t),X(s,x,i)-X(s,x,j))
def GB(s: Nat, b: Nat, c: Nat) -> Real:
    return sum(gc(s,t)*prod(HT(s,x,hi(s,b,x),lo(s,c,x),t)-HT(s,x,hi(s,b,x),hi(s,c,x),t)-(HT(s,x,lo(s,b,x),lo(s,c,x),t)-HT(s,x,lo(s,b,x),hi(s,c,x),t)) for x in range(3)) for t in range(16))
assert all(psd(nb(s),lambda b,c: tw(b,c)*((1/cB(s,b)-0.0000001*vol(s,b) if b==c else 0)+sum(Zb(s,j,b)*Zb(s,j,c) for j in range(nz(s)))-GB(s,b,c)) if c<b+1 else 0) for s in range(2))
# Lehmann step
def kap(s: Nat) -> Real:
    return kW(s)+kG(s)
@table(2,Nb(),Nw())
def ua(s: Nat, p: Nat, k: Nat) -> Real:
    return ba(s,p)+wa(s,k)
@table(2,Nb(),Nw(),3)
def uc(s: Nat, p: Nat, k: Nat, x: Nat) -> Real:
    return (ba(s,p)*bc(s,p,x)+wa(s,k)*wc(s,k,x))/ua(s,p,k)
@table(2,Nb(),Nw())
def uw(s: Nat, p: Nat, k: Nat) -> Real:
    return ww(s,k)*kk(ba(s,p),wa(s,k),sum((bc(s,p,x)-wc(s,k,x))**2 for x in range(3)))
def ud(s: Nat, p: Nat, q: Nat, k: Nat) -> Real:
    return sum((bc(s,p,x)-uc(s,q,k,x))**2 for x in range(3))
@table(2,Nb(),Nb())
def Wm(s: Nat, p: Nat, q: Nat) -> Real:
    return sum(uw(s,q,k)*ov(ba(s,p),ua(s,q,k),ud(s,p,q,k)) for k in range(Nw()))
def LW(s: Nat, p: Nat, q: Nat) -> Real:
    return sum(uw(s,q,k)*ovl(ba(s,p),ua(s,q,k),ud(s,p,q,k)) for k in range(Nw()))
@table(2,Nb(),Nb())
def Hm(s: Nat, p: Nat, q: Nat) -> Real:
    return kin(s)*Tm(s,p,q)-Wm(s,p,q)
@table(2,Nb(),NZ())
def HC(s: Nat, p: Nat, j: Nat) -> Real:
    return sum(Co(s,j,q)*(Hm(s,p,q)+kap(s)*Sm(s,p,q)) for q in range(Nb()))
@table(2,NZ(),NZ())
def Bm(s: Nat, i: Nat, j: Nat) -> Real:
    return sum(Co(s,i,p)*HC(s,p,j) for p in range(Nb()))
@table(2,Nb(),3,Nx())
def EG(s: Nat, p: Nat, x: Nat, i: Nat) -> Real:
    return E1(ba(s,p),X(s,x,i)-bc(s,p,x))
@table(2,Nb(),3,Nx())
def ED(s: Nat, p: Nat, x: Nat, i: Nat) -> Real:
    return 2*ba(s,p)*(X(s,x,i)-bc(s,p,x))*exp(-ba(s,p)*(X(s,x,i)-bc(s,p,x))**2)
@table(2,Nb(),NB())
def bS(s: Nat, p: Nat, b: Nat) -> Real:
    return prod(EG(s,p,x,hi(s,b,x))-EG(s,p,x,lo(s,b,x)) for x in range(3))
def bL(s: Nat, p: Nat, b: Nat) -> Real:
    return sum(prod((ED(s,p,x,hi(s,b,x))-ED(s,p,x,lo(s,b,x)) if x==y else EG(s,p,x,hi(s,b,x))-EG(s,p,x,lo(s,b,x))) for x in range(3)) for y in range(3))
@table(2,NZ(),NB())
def bO(s: Nat, i: Nat, b: Nat) -> Real:
    return sum(Co(s,i,p)*bS(s,p,b) for p in range(Nb()))
@table(2,NZ(),NZ())
def Lm(s: Nat, j: Nat, i: Nat) -> Real:
    return sum(cB(s,b)*Zb(s,j,b)*bO(s,i,b) for b in range(nb(s)))
def de(i: Nat, a: Nat) -> Real:
    return 1 if a==i else 0
@table(2,NZ(),2*NZ()+7)
def rm(s: Nat, j: Nat, a: Nat) -> Real:
    return de(nz(s)+j,a)-sum(Lm(s,j,i)*Cm(s,i,a) for i in range(nz(s)))
def zm(s: Nat, i: Nat, a: Nat) -> Real:
    return de(i,a)+sum(Zm(s,i,nz(s)+j)*de(nz(s)+j,a) for j in range(nz(s)))+sum(Zm(s,i,2*nz(s)+j)*de(2*nz(s)+j,a) for j in range(7))
@table(2,NZ(),2*NZ()+7)
def zt(s: Nat, i: Nat, a: Nat) -> Real:
    return zm(s,i,a)
@table(2,NZ(),2*NZ()+7)
def ym(s: Nat, i: Nat, a: Nat) -> Real:
    return 2*de(i,a)-sum(Bm(s,i,j)*Cm(s,j,a) for j in range(nz(s)))
assert all(psd(2*nz(s)+7,lambda a,b: sum(Cm(s,i,a)*ym(s,i,b)-rm(s,i,a)*rm(s,i,b)+zt(s,i,a)*zt(s,i,b) for i in range(nz(s)))+sum(Gp(s,j)*(de(2*nz(s)+j,a)*de(2*nz(s)+j,b)) for j in range(7))) for s in range(2))
@table(2,NZ(),Nb())
def Yo(s: Nat, i: Nat, p: Nat) -> Real:
    return kap(s)*Co(s,i,p)+sum(Zm(s,i,2*nz(s)+a)*sum(cf(s,a,r)*de(11*a+r,p) for r in range(11)) for a in range(7))
@table(2,NZ(),NB())
def Po(s: Nat, i: Nat, b: Nat) -> Real:
    return sum(Zm(s,i,nz(s)+j)*(cB(s,b)*Zb(s,j,b)) for j in range(nz(s)))
def DD(s: Nat, p: Nat, q: Nat) -> Real:
    return sum(Co(s,i,p)*Co(s,i,q) for i in range(nz(s)))
@table(2,2)
def qd(s: Nat, f: Nat) -> Real:
    return sum((0 if f==1 and kw(s,k,l)==1 else qw(s,k,l)) for k in range(Nw()) for l in range(k+1))
def WW(s: Nat, p: Nat, q: Nat) -> Real:
    return sum((qw(s,k,l)*ov(pa(s,p,q),qa(s,k,l),sum((pc(s,p,q,x)-qc(s,k,l,x))**2 for x in range(3))) if kq(s,p,q)==1 and kw(s,k,l)==1 else 0) for k in range(Nw()) for l in range(k+1))
def TA(s: Nat) -> Real:
    return sum(tw(p,q)*(pk(s,p,q)*(DD(s,p,q)*WW(s,p,q)+abs(DD(s,p,q))*(p32(pi/pa(s,p,q))*qd(s,kq(s,p,q))))) for p in range(Nb()) for q in range(p+1))
def TB(s: Nat) -> Real:
    return sum(DD(s,p,q)*(kin(s)**2*ovll(ba(s,p),ba(s,q),bd(s,p,q))-2*kin(s)*LW(s,p,q))+2*(sum(Co(s,i,q)*Yo(s,i,p) for i in range(nz(s)))*Hm(s,p,q))+sum(Yo(s,i,p)*Yo(s,i,q) for i in range(nz(s)))*Sm(s,p,q) for p in range(Nb()) for q in range(Nb()))
def TC(s: Nat, p: Nat) -> Real:
    @table(Nw(),3,Nx())
    def T(k: Nat, x: Nat, i: Nat) -> Real:
        return E1(ua(s,p,k),X(s,x,i)-uc(s,p,k,x))
    return sum(sum(Co(s,i,p)*Po(s,i,b) for i in range(nz(s)))*(kin(s)*bL(s,p,b)-sum(uw(s,p,k)*prod(T(k,x,hi(s,b,x))-T(k,x,lo(s,b,x)) for x in range(3)) for k in range(Nw())))+sum(Yo(s,i,p)*Po(s,i,b) for i in range(nz(s)))*bS(s,p,b) for b in range(nb(s)))
def TR(s: Nat) -> Real:
    return TA(s)+TB(s)+2*sum(TC(s,p) for p in range(Nb()))+sum(Po(s,i,b)**2*vol(s,b) for i in range(nz(s)) for b in range(nb(s)))
@table(2)
def EL(s: Nat) -> Real:
    return show(sum(ep(s,a)-2*Gp(s,a) for a in range(7))-sum(ck(s,j)*cost(s,j) for j in range(20))-0.00729-54*(kap(s)+sum(kv(s,a) for a in range(20)))-2*show(TR(s)))
assert 77<=Nb() and lam(0)<1 and 1<lam(1) and show((show(EU)-EL(0))/(1-lam(0)))<510.0446 and 129.2604<show((EL(1)-EU)/(lam(1)-1))
```

The certificate's arrays, by value or by size: nb = [5063, 4294]; nt = [6014, 4508]; nx = [273, 273]; nz = [47, 32]; lo: 2 × 6014 × 3; hi: 2 × 6014 × 3; own: 2 × 273 × 273 × 273; wat: 2 × 154; kw: 2 × 154 × 154; kq: 2 × 640 × 640; la: 3 × 640; bc: 3 × 640 × 3; lw: 2 × 154; rw: 2 × 154; X: 2 × 3 × 274; eps = [0.09326654663999999, 0.1834162164]; kW = [0.0825, 0.015]; kG = [0.0275, 0.005]; lb: 2 × 16; rc: 2 × 16; cB: 2 × 5063; nu: 2 × 5063; Zb: 2 × 47 × 5063; Co: 2 × 47 × 640; Zm: 2 × 47 × 101; Cm: 2 × 47 × 101; rr: 185997; eH = [0.000389, 0.0007650000000000001]; lam = [0.778, 1.53]; lt: 2 × 20; rk: 2 × 20; rq: 2 × 20 × 20 × 7; rs: 2 × 7; kv: 2 × 20; aH: 2 × 20; lom = [2.4694461685069204, 1.1947480228433607]; l2: 2 × 14; c2: 2 × 14; cr: 2 × 7 × 11; al: 2 × 7; Gp: 2 × 7; ep: 2 × 7; t1: 2 × 7; t2: 2 × 7; c0: 27 × 146; Nb = 640; Nw = 154; Nh = 146; Nr = 185996; Nx = 274; NB = 5063; NZ = 47.

The calls to `show` printed:

```text
[8.613812885460075262529511 +/- 1.09e-9]
[-689.9943057220199692514129 +/- 2.18e-9]
[10.76828383464362463677044 +/- 4.95e-11]
[-508.2563792002502237321604 +/- 9.90e-11]
[-576.7644057382985310900025 +/- 9.26e-9]
[510.0445945212677965885373 +/- 5.15e-8]
[129.2604274302798186974117 +/- 1.77e-8]
```

## Proof

Comments that start with `-->` or `/->` are Lean's own output: what is new in the first goal and its hypotheses before the next tactic, apart from very long entries. In them, … is a subterm that hasn't changed since that goal or hypothesis was last shown.

```lean
open MeasureTheory Real Finset Numerics
noncomputable section
section
variable {α β ι : Type*} [MeasureSpace α] [MeasureSpace β] {f g : α → ℝ} {a b : ℝ}
structure HI (f : α → ℝ) (a : ℝ) : Prop where
  i : Integrable f
  e : ∫ x, f x = a
lemma HI.add (h : HI f a) (k : HI g b) : HI (fun x => f x + g x) (a+b) := ⟨h.i.add k.i, by rw [integral_add h.i k.i,h.e,k.e]⟩
lemma HI.sub (h : HI f a) (k : HI g b) : HI (fun x => f x - g x) (a-b) := ⟨h.i.sub k.i, by rw [integral_sub h.i k.i,h.e,k.e]⟩
lemma HI.cm (h : HI f a) (c : ℝ) : HI (fun x => c * f x) (c*a) := ⟨h.i.const_mul c, by rw [integral_const_mul,h.e]⟩
lemma HI.sum' (s : Finset ι) {f : ι → α → ℝ} {a : ι → ℝ} (h : ∀ i ∈ s, HI (f i) (a i)) : HI (fun x => ∑ i ∈ s, f i x) (∑ i ∈ s, a i) := …  -- left out, as it's much like another proof
lemma HI.sum (s : Finset ι) {f : ι → α → ℝ} {a : ι → ℝ} (h : ∀ i, HI (f i) (a i)) : HI (fun x => ∑ i ∈ s, f i x) (∑ i ∈ s, a i) := HI.sum' s fun i _ => h i
lemma HI.c (h : HI f a) (k : ∀ x, g x = f x) (e : b = a) : HI g b := by rwa [funext k,e]
lemma HI.lae (h : HI f a) (k : HI g b) (l : ∀ᵐ x, f x ≤ g x) : a ≤ b := by rw [← h.e,← k.e]; exact integral_mono_ae h.i k.i l
lemma HI.le (h : HI f a) (k : HI g b) (l : ∀ x, f x ≤ g x) : a ≤ b := h.lae k (.of_forall l)
lemma HI.nn (h : HI f a) (l : ∀ x, 0 ≤ f x) : 0 ≤ a := h.e ▸ integral_nonneg l
lemma HI.of (h : Integrable f) : HI f (∫ x, f x) := ⟨h,rfl⟩
lemma HI.fub [SigmaFinite (volume : Measure α)] [SigmaFinite (volume : Measure β)] {k : α → β → ℝ} {K : α → ℝ} (hf : Measurable f)
    (hm : Measurable fun p : α × β => k p.1 p.2) (h0 : ∀ x z, 0 ≤ k x z) (h : ∀ x, HI (k x) (K x)) (hi : Integrable fun x => f x * K x) :
    HI (fun z => ∫ x, f x * k x z) (∫ x, f x * K x) := by
  have I : Integrable (fun p : α × β => f p.1 * k p.1 p.2) (volume.prod volume) := by
    refine (integrable_prod_iff (Measurable.aestronglyMeasurable (by exact (hf.comp measurable_fst).mul hm))).2 ⟨.of_forall fun x => ((h x).cm (f x)).i, ?_⟩
    --> ⊢ Integrable (fun x => ∫ (y : β), ‖f (x, y).1 * k (x, y).1 (x, y).2‖) volume
    simpa [abs_of_nonneg (h0 _ _), integral_const_mul, (h _).e, abs_of_nonneg ((h _).nn (h0 _))] using hi.abs
  refine ⟨I.integral_prod_right, ?_⟩
  --> ⊢ ∫ (x : β) (x_1 : α), f x_1 * k x_1 x = ∫ (x : α), f x * K x
  rw [← integral_integral_swap I]; /-> ⊢ ∫ (x : α) (y : β), f x * k x y = ∫ (x : α), f x * K x -/ simp [integral_const_mul,(h _).e]
end
section
variable {α ι : Type*} [MeasurableSpace α] {f g : α → ℝ}
@[fun_prop] def Bd (f : α → ℝ) : Prop := Measurable f ∧ ∃ C, ∀ x, |f x| ≤ C
@[fun_prop] lemma Bd.const (c : ℝ) : Bd fun _ : α => c := ⟨by fun_prop, _, fun _ => le_rfl⟩
@[fun_prop] lemma Bd.add (h : Bd f) (k : Bd g) : Bd fun x => f x + g x := …  -- left out, as it's much like another proof
@[fun_prop] lemma Bd.mul (h : Bd f) (k : Bd g) : Bd fun x => f x * g x := …  -- left out, as it's much like another proof
@[fun_prop] lemma Bd.sub (h : Bd f) (k : Bd g) : Bd fun x => f x - g x := by simpa [sub_eq_add_neg] using h.add ((Bd.const (-1)).mul k)
@[fun_prop] lemma Bd.sq (h : Bd f) : Bd fun x => f x ^ 2 := by simpa [pow_two] using h.mul h
@[fun_prop] lemma Bd.sum (s : Finset ι) {f : ι → α → ℝ} (h : ∀ i, Bd (f i)) : Bd fun x => ∑ i ∈ s, f i x := …  -- left out, as it's much like another proof
lemma Bd.cp {β} [MeasurableSpace β] (h : Bd f) (p : β → α) (m : Measurable p := by fun_prop) : Bd fun x => f (p x) := ⟨h.1.comp m, h.2.imp fun _ h _ => h _⟩
end
class Env (α : Type*) [MeasureSpace α] where
  e : α → ℝ
  p : ∀ x, 0 < e x
  l : ∀ x, e x ≤ 1
  i : Integrable e
  m : Measurable e
section
variable {α ι κ : Type*} [MeasureSpace α] [Env α] {f g h : α → ℝ}
@[fun_prop] def Nc (f : α → ℝ) : Prop := Measurable f ∧ ∃ C, 0 ≤ C ∧ ∀ x, |f x| ≤ C * Env.e x
lemma Nc.env : Nc (Env.e : α → ℝ) := ⟨Env.m,1,by simp,fun x => by simp [abs_of_pos (Env.p x)]⟩
lemma Nc.bd (h : Nc f) : Bd f := by
  obtain ⟨m,C,c,h⟩ := h; /-> m : Measurable f;  C : ℝ;  c : 0 ≤ C;  h : ∀ (x : α), |f x| ≤ C * Env.e x -/ exact ⟨m,C,fun x => (h x).trans (mul_le_of_le_one_right c (Env.l x))⟩
lemma Nc.hi (h : Nc f) : HI f (∫ x, f x) := by
  obtain ⟨m,C,c,h⟩ := h; exact .of ((Env.i.const_mul C).mono' m.aestronglyMeasurable (.of_forall h))
lemma Nc.int (h : Nc f) : Integrable f := h.hi.i
lemma Nc.zero : Nc fun _ : α => (0:ℝ) := ⟨by fun_prop,0,by simp⟩
@[fun_prop] lemma Nc.add (h : Nc f) (k : Nc g) : Nc fun x => f x + g x := …  -- left out, as it's much like another proof
lemma Bd.nc (h : Bd f) (k : Nc g) : Nc fun x => f x * g x := by
  obtain ⟨m,C,h⟩ := h; obtain ⟨n,D,d,k⟩ := k
  --> m : Measurable f;  C : ℝ;  h : ∀ (x : α), |f x| ≤ C;  n : Measurable g;  D : ℝ;  d : 0 ≤ D
  --> k : ∀ (x : α), |g x| ≤ D * Env.e x
  exact ⟨m.mul n,|C| *D,by positivity,fun x => by rw [abs_mul,mul_assoc]; /-> x : α  ⊢ |f x| * |g x| ≤ |C| * (D * Env.e x) -/ exact mul_le_mul ((h x).trans (le_abs_self _)) (k x) (abs_nonneg _) (abs_nonneg _)⟩
lemma Nc.c (h : Nc f) (k : ∀ x, g x = f x) : Nc g := by rwa [funext k]
lemma Nc.mb (h : Nc f) (k : Bd g) : Nc fun x => f x * g x := (k.nc h).c fun _ => mul_comm _ _
lemma Nc.cm (k : Nc g) (c : ℝ) : Nc fun x => c * g x := (Bd.const c).nc k
lemma Nc.mul (h : Nc f) (k : Nc g) : Nc fun x => f x * g x := h.bd.nc k
lemma Nc.sq (h : Nc f) : Nc fun x => f x ^ 2 := (h.mul h).c fun _ => pow_two _
lemma Nc.sub (h : Nc f) (k : Nc g) : Nc fun x => f x - g x := (h.add (k.cm (-1))).c fun _ => by ring
lemma Nc.sum (s : Finset ι) {f : ι → α → ℝ} (h : ∀ i, Nc (f i)) : Nc fun x => ∑ i ∈ s, f i x := by
  classical
  induction s using Finset.induction with
  --> ⊢ Nc fun x => ∑ i ∈ ∅, f i x
  | empty => simpa using Nc.zero
  --> a : ι;  n : a ∉ s;  ih : Nc fun x => ∑ i ∈ s, f i x  ⊢ Nc fun x => ∑ i ∈ insert a s, f i x
  | insert a s n ih => simpa [sum_insert n] using (h a).add ih
def ip (f g : α → ℝ) : ℝ := ∫ x, f x * g x
lemma ipc (f g : α → ℝ) : ip f g = ip g f := by simp [ip,mul_comm]
lemma Nc.ip (h : Nc f) (k : Nc g) : HI (fun x => f x * g x) (ip f g) := (h.mul k).hi
def lc (n : ℕ) (c : ℕ → ℝ) (f : ℕ → α → ℝ) (x : α) : ℝ := ∑ i ∈ range n, c i * f i x
lemma Nc.lc {f : ℕ → α → ℝ} (h : ∀ i, Nc (f i)) {n c} : Nc (lc n c f) := Nc.sum _ fun i => (h i).cm _
lemma HI.l {f : ℕ → α → ℝ} {a : ℕ → ℝ} (h : ∀ i, HI (fun x => f i x * g x) (a i)) (n c) : HI (fun x => lc n c f x * g x) (∑ i ∈ range n, c i * a i) :=
  (HI.sum (range n) fun i => (h i).cm (c i)).c (by simp [lc,sum_mul,mul_assoc]) rfl
lemma HI.sw {a} (h : HI (fun x => f x * g x) a) : HI (fun x => g x * f x) a := h.c (fun _ => mul_comm _ _) rfl
lemma lc2 (n m c d) (f g : ℕ → α → ℝ) (x y) : lc n c f x * lc m d g y = ∑ i ∈ range n, ∑ j ∈ range m, c i * d j * (f i x * g j y) := by
  simp only [lc,sum_mul_sum]; congr! 2; /-> a✝¹ : x✝¹ ∈ range n;  a✝ : x✝ ∈ range m  ⊢ c x✝¹ * f x✝¹ x * (d x✝ * g x✝ y) = c x✝¹ * d x✝ * (f x✝¹ x * g x✝ y) -/ ring
lemma HI.ll {f g : ℕ → α → ℝ} {a : ℕ → ℕ → ℝ} (h : ∀ i j, HI (fun x => f i x * g j x) (a i j)) (n m c d) : HI (fun x => lc n c f x * lc m d g x) (∑ i ∈ range n, ∑ j ∈ range m, c i * d j * a i j) :=
  (HI.sum _ fun i => HI.sum _ fun j => (h i j).cm _).c (fun _ => lc2 ..) rfl
lemma ip_lc {f : ℕ → α → ℝ} (h : ∀ i, Nc (f i)) (k : Nc g) (n c) : ip (lc n c f) g = ∑ i ∈ range n, c i * ip (f i) g := (HI.l (fun i => (h i).ip k) n c).e
lemma Nc.cs [TopologicalSpace α] [OpensMeasurableSpace α] (e : Continuous (Env.e : α → ℝ)) (c : Continuous f) (s : HasCompactSupport f) : Nc f := by
  obtain ⟨C,h⟩ := (c.mul (e.inv₀ fun x => (Env.p x).ne')).bounded_above_of_compact_support s.mul_right
  --> C : ℝ;  h : ∀ (x : α), ‖(f * Env.e⁻¹) x‖ ≤ C
  refine ⟨c.measurable,|C|,abs_nonneg _,fun x => ?_⟩
  --> x : α  ⊢ |f x| ≤ |C| * Env.e x
  rw [← div_le_iff₀ (Env.p x)]
  --> ⊢ |f x| / Env.e x ≤ |C|
  simpa [abs_of_pos (Env.p x),div_eq_mul_inv] using (h x).trans (le_abs_self _)
end
instance : Env Space where
  e x := exp (-‖x‖)
  p _ := exp_pos _
  l x := by simp
  m := by fun_prop
  i := by
    --> ⊢ Integrable (fun x => rexp (-‖x‖)) volume
    rw [integrable_fun_norm_addHaar volume (f := fun r => exp (-r))]
    --> ⊢ IntegrableOn (fun y => y ^ (Module.finrank ℝ Space - 1) • rexp (-y)) (Set.Ioi 0) volume
    simpa using integrableOn_rpow_mul_exp_neg_rpow (s:=2) (p:=1) (by norm_num) (by norm_num)
lemma env3 (x : Space) : Env.e x = exp (-‖x‖) := rfl
@[fun_prop] lemma envc : Continuous (Env.e : Space → ℝ) := by change Continuous fun x : Space => exp (-‖x‖); fun_prop
abbrev Cf (n : ℕ) := Fin n → Space
instance {n} : Env (Cf n) where
  e x := ∏ i, Env.e (x i)
  p _ := prod_pos fun _ _ => Env.p _
  l x := prod_le_one (fun _ _ => (Env.p _).le) fun _ _ => Env.l _
  m := by fun_prop
  i := Integrable.fintype_prod fun _ => Env.i
lemma envn {n} (x : Cf n) : Env.e x = ∏ i, Env.e (x i) := rfl
lemma envnc {n} : Continuous (Env.e : Cf n → ℝ) := by change Continuous fun x : Cf n => ∏ i, Env.e (x i); fun_prop
lemma tri (n : ℕ) (f : ℕ → ℕ → ℝ) (h : ∀ i j, f i j = f j i) : ∑ i ∈ range n, ∑ j ∈ range n, f i j = ∑ i ∈ range n, ∑ j ∈ range (i+1), tw i j * f i j := by
  induction n with
  | zero => simp
  | succ n ih =>
    have : ∑ j ∈ range n, tw n j * f n j = ∑ j ∈ range n, 2 * f n j := sum_congr rfl fun j hj => by simp [tw,(mem_range.1 hj).ne]
    simp only [sum_range_succ _ n,sum_add_distrib,ih,this,← mul_sum,h _ n]; simp [tw]; ring
lemma tr3 {ι κ ν} (s : Finset ι) (t : Finset κ) (u : Finset ν) (c : ι → κ → ν → ℝ) (m : κ → ν → ℝ) : ∑ i ∈ s, ∑ p ∈ t, ∑ q ∈ u, c i p q * m p q = ∑ p ∈ t, ∑ q ∈ u, (∑ i ∈ s, c i p q) * m p q := by
  simp only [sum_mul]; rw [sum_comm]; congr! 1; /-> x✝ : κ;  a✝ : x✝ ∈ t  ⊢ ∑ x ∈ s, ∑ q ∈ u, c x x✝ q * m x✝ q = ∑ x ∈ u, ∑ i ∈ s, c i x✝ x * m x✝ x -/ exact sum_comm
def G (a : ℝ) (A x : Space) : ℝ := exp (-a*‖x-A‖^2)
def v3 (f : ℕ → ℝ) : Space := !₂[f 0,f 1,f 2]
lemma v3a (f) (k : Fin 3) : v3 f k = f k := by fin_cases k <;> rfl
lemma n3 (x : Space) : ‖x‖^2 = x 0^2+x 1^2+x 2^2 := by simp [EuclideanSpace.norm_sq_eq,Fin.sum_univ_three]
lemma d3 (f g : ℕ → ℝ) : ∑ k ∈ range 3, (f k-g k)^2 = ‖v3 f-v3 g‖^2 := by simp [n3,sum_range_succ,v3]
def mid (a b : ℝ) (A B : Space) : Space := WithLp.toLp 2 fun k => (a*A k+b*B k)/(a+b)
lemma mid3 (a b f g) : mid a b (v3 f) (v3 g) = v3 fun k => (a*f k+b*g k)/(a+b) := by ext k; /-> k : Fin 3  ⊢ (mid a b (v3 f) (v3 g)).ofLp k = (v3 fun k => (a * f k + b * g k) / (a + b)).ofLp k -/ simp [mid,v3a]
lemma Gs (a A x) : G a A x = G a x A := by simp [G,norm_sub_rev]
lemma G0 (a A x) : 0 < G a A x := exp_pos _
lemma G1 {a} (h : 0 ≤ a) (A x) : G a A x ≤ 1 := by simp [G]; positivity
lemma GG {a b} (h : 0 < a+b) (A B x) : G a A x * G b B x = kk a b (‖A-B‖^2) * G (a+b) (mid a b A B) x := by
  simp only [G,kk,← exp_add,n3,mid,PiLp.sub_apply]; congr 1; field_simp; ring
lemma Gb {α} [MeasurableSpace α] {a} (h : 0 ≤ a) (p q : α → Space) (hp : Measurable p := by fun_prop) (hq : Measurable q := by fun_prop) : Bd fun x => G a (p x) (q x) :=
  ⟨by unfold G; fun_prop,1,fun x => by rw [abs_of_pos (G0 ..)]; /-> ⊢ G a (p x) (q x) ≤ 1 -/ exact G1 h ..⟩
lemma Gn {a} (h : 0 < a) (A) : Nc (G a A) := by
  refine ⟨by unfold G; fun_prop,exp (‖A‖+1/a),by positivity,fun x => ?_⟩
  --> x : Space  ⊢ |G a A x| ≤ rexp (‖A‖ + 1 / a) * Env.e x
  rw [G,abs_exp,env3,← exp_add,exp_le_exp]
  --> ⊢ -a * ‖x - A‖ ^ 2 ≤ ‖A‖ + 1 / a + -‖x‖
  have : ‖x-A‖-a*‖x-A‖^2 ≤ 1/a := by rw [le_div_iff₀ h]; /-> ⊢ (‖x - A‖ - a * ‖x - A‖ ^ 2) * a ≤ 1 -/ nlinarith [sq_nonneg (a*‖x-A‖-1/2)]
  linarith [norm_sub_norm_le x A]
lemma Gh (a A x) : G a A x = G (a/2) A x * G (a/2) A x := by simp only [G,← exp_add]; congr 1; ring
lemma Gr {a} (h : 0 < a) (A) : Nc fun x => ‖x-A‖ * G a A x := by
  have : Bd fun x => ‖x-A‖ * G (a/2) A x := by
    refine ⟨by unfold G; fun_prop,1+2/a,fun x => ?_⟩
    --> x : Space  ⊢ |(fun x => ‖x - A‖ * G (a / 2) A x) x| ≤ 1 + 2 / a
    rw [abs_mul,G,abs_exp,abs_norm,neg_mul,exp_neg,← div_eq_mul_inv,div_le_iff₀ (exp_pos _)]
    --> ⊢ ‖x - A‖ ≤ (1 + 2 / a) * rexp (a / 2 * ‖x - A‖ ^ 2)
    grw [← add_one_le_exp]
    --> ⊢ ‖x - A‖ ≤ (1 + 2 / a) * (a / 2 * ‖x - A‖ ^ 2 + 1)
    have : 2/a*(a/2*‖x-A‖^2) = ‖x-A‖^2 := by field_simp
    have : 0 ≤ 2/a+a/2*‖x-A‖^2 := by positivity
    nlinarith [sq_nonneg (‖x-A‖-1/2)]
  exact (this.nc (Gn (half_pos h) A)).c fun x => by rw [Gh a]; /-> x : Space  ⊢ ‖x - A‖ * (G (a / 2) A x * G (a / 2) A x) = ‖x - A‖ * G (a / 2) A x * G (a / 2) A x -/ ring
lemma Nc.mono {f g : Space → ℝ} (h : Nc f) (m : Measurable g) (l : ∀ x, |g x| ≤ |f x|) : Nc g := ⟨m,h.2.imp fun _ h => ⟨h.1,fun x => (l x).trans (h.2 x)⟩⟩
lemma Gx {a} (h : 0 < a) (A : Space) (k) : Nc fun x => (x k-A k) * G a A x :=
  (Gr h A).mono (by unfold G; fun_prop) fun x => by
    --> ⊢ |(x.ofLp k - A.ofLp k) * G a A x| ≤ |‖x - A‖ * G a A x|
    rw [abs_mul,abs_mul]; gcongr ?_ * _; /-> ⊢ |x.ofLp k - A.ofLp k| ≤ |‖x - A‖| -/ simpa using PiLp.norm_apply_le (x-A) k
def L (a : ℝ) (A x : Space) : ℝ := (6*a-4*a^2*‖x-A‖^2)*G a A x
lemma Ln {a} (h : 0 < a) (A) : Nc (L a A) := (((Gn h A).cm (6*a)).sub ((Gr (half_pos h) A).sq.cm (4*a^2))).c fun x => by rw [L,Gh a]; /-> ⊢ (6 * a - 4 * a ^ 2 * ‖x - A‖ ^ 2) * (G (a / 2) A x * G (a / 2) A x) = 6 * a * (G (a / 2) A x * G (a / 2) A x) - 4 * a ^ 2 * (‖x - A‖ * G (a / 2) A x) ^ 2 -/ ring
lemma HI.p3 {f : Fin 3 → ℝ → ℝ} {a : Fin 3 → ℝ} (h : ∀ k, HI (f k) (a k)) : HI (fun x : Space => ∏ k, f k (x k)) (∏ k, a k) := by
  have m := EuclideanSpace.volume_preserving_symm_measurableEquiv_toLp (Fin 3)
  refine ⟨m.integrable_comp_of_integrable (Integrable.fintype_prod fun k => (h k).i), (m.integral_comp' (fun x => ∏ k, f k (x k))).trans ?_⟩
  simp only [integral_fintype_prod_volume_eq_prod,(h _).e]
lemma G3 (a A x) : G a A x = ∏ k, exp (-a*(x k-A k)^2) := by simp only [G,n3,Fin.prod_univ_three,← exp_add,PiLp.sub_apply]; congr 1; ring
lemma mom {p : ℝ} (h : 0 < p) (c0 c1 c2 c3 c4 : ℝ) : HI (fun y : ℝ => (c0+c1*y+c2*y^2+c3*y^3+c4*y^4)*exp (-p*y^2)) (√(π/p)*(c0+c2/(2*p)+3*c4/(4*p^2))) := by
  have I (n : ℕ) : Integrable fun y : ℝ => y^n*exp (-p*y^2) := by
    simpa using integrable_rpow_mul_exp_neg_mul_sq h (s:=n) (by linarith [n.cast_nonneg (α:=ℝ)])
  have R (n : ℕ) : HI (fun y : ℝ => n*(y^(n-1)*exp (-p*y^2))-2*p*(y^(n+1)*exp (-p*y^2))) 0 := by
    have i := (((HI.of (I (n-1))).cm n).sub ((HI.of (I (n+1))).cm (2*p))).i
    --> i : Integrable (fun x => ↑n * (x ^ (n - 1) * rexp (-p * x ^ 2)) - 2 * p * (x ^ (n + 1) * rexp (-p * x ^ 2))) volume
    refine ⟨i,integral_eq_zero_of_hasDerivAt_of_integrable (fun y => ?_) i (I n)⟩
    --> y : ℝ  ⊢ HasDerivAt (fun y => y ^ n * rexp (-p * y ^ 2)) (… - …) y
    exact ((hasDerivAt_pow n y).mul ((hasDerivAt_pow 2 y).const_mul (-p)).exp).congr_deriv (by simp; /-> ⊢ ↑n * y ^ (n - 1) * rexp (-(p * y ^ 2)) + -(y ^ n * (rexp (-(p * y ^ 2)) * (p * (2 * y)))) = ↑n * (y ^ (n - 1) * rexp (-(p * y ^ 2))) - 2 * p * (y ^ (n + 1) * rexp (-(p * y ^ 2))) -/ ring)
  have g : HI _ _ := ⟨integrable_exp_neg_mul_sq h,integral_gaussian p⟩
  --> g : HI (fun x => rexp (-p * x ^ 2)) √(π / p)
  refine (((((g.cm (c0+c2/(2*p)+3*c4/(4*p^2))).sub ((R 3).cm (c4/(2*p)))).sub ((R 2).cm (c3/(2*p)))).sub ((R 1).cm (c2/(2*p)+3*c4/(4*p^2)))).sub ((R 0).cm (c1/(2*p)+c3/(2*p^2)))).c (fun y => ?_) (by ring)
  --> y : ℝ  ⊢ (long)
  norm_num; field_simp; /-> ⊢ (c0 + c1 * y + y ^ 2 * c2 + y ^ 3 * c3 + y ^ 4 * c4) * p ^ 2 * 2 * 4 = p * (c0 * p * 2 + c2) * 4 + c4 * 2 * 3 - y ^ 2 * c4 * p * 4 * (3 - y ^ 2 * p * 2) - y * c3 * p * 2 * 4 * (1 - y ^ 2 * p) - (c2 * p * 4 + c4 * 2 * 3) * (1 - y ^ 2 * p * 2) + y * p * 2 * 4 * (c1 * p + c3) -/ ring
lemma mom2 {a b : ℝ} (h : 0 < a+b) (A B s t : ℝ) : HI (fun x : ℝ => ((1-s+s*(2*a-4*a^2*(x-A)^2))*exp (-a*(x-A)^2))*((1-t+t*(2*b-4*b^2*(x-B)^2))*exp (-b*(x-B)^2)))
    (√(π/(a+b))*exp (-(a*b/(a+b))*(A-B)^2)*((1-s)*(1-t)+(s+t-2*s*t)*(2*(a*b/(a+b))-4*(a*b/(a+b))^2*(A-B)^2)+s*t*(12*(a*b/(a+b))^2-48*(a*b/(a+b))^3*(A-B)^2+16*(a*b/(a+b))^4*(A-B)^4))) := by
  obtain ⟨P,hP⟩ : ∃ P, P = (a*A+b*B)/(a+b) := ⟨_,rfl⟩
  let u0 := 1-s+s*(2*a-4*a^2*(P-A)^2); let u1 := -8*s*a^2*(P-A); let u2 := -4*s*a^2
  let v0 := 1-t+t*(2*b-4*b^2*(P-B)^2); let v1 := -8*t*b^2*(P-B); let v2 := -4*t*b^2
  have m := (mom h (u0*v0) (u0*v1+u1*v0) (u0*v2+u1*v1+u2*v0) (u1*v2+u2*v1) (u2*v2)).cm (exp (-(a*b/(a+b))*(A-B)^2))
  --> m : HI (fun x => rexp (-(a * b / (a + b)) * (A - B) ^ 2) * ((u0 * v0 + (u0 * v1 + u1 * v0) * x + (u0 * v2 + u1 * v1 + u2 * v0) * x ^ 2 + (u1 * v2 + u2 * v1) * x ^ 3 + u2 * v2 * x ^ 4) * rexp (-(a + b) * x ^ 2))) (rexp (-(a * b / (a + b)) * (A - B) ^ 2) * (√(π / (a + b)) * (u0 * v0 + (u0 * v2 + u1 * v1 + u2 * v0) / (2 * (a + b)) + 3 * (u2 * v2) / (4 * (a + b) ^ 2))))
  refine (HI.mk (m.i.comp_sub_right P) (Eq.trans (by exact integral_sub_right_eq_self (fun y : ℝ => _ * ((_+_*y+_*y^2+_*y^3+_*y^4)*exp (-(a+b)*y^2))) P) m.e)).c (fun x => ?_) ?_
  --> x : ℝ
  --> ⊢ … = … * ((u0 * v0 + (u0 * v1 + u1 * v0) * (x - P) + (u0 * v2 + u1 * v1 + u2 * v0) * (x - P) ^ 2 + (u1 * v2 + u2 * v1) * (x - P) ^ 3 + u2 * v2 * (x - P) ^ 4) * rexp (-(a + b) * (x - P) ^ 2))
  · have : exp (-a*(x-A)^2)*exp (-b*(x-B)^2) = exp (-(a*b/(a+b))*(A-B)^2)*exp (-(a+b)*(x-P)^2) := by
      simp only [← exp_add,hP]; congr 1; field_simp; /-> ⊢ (-(a * (x - A) ^ 2) + -(b * (x - B) ^ 2)) * (a + b) = -(a * b * (A - B) ^ 2) + -(x * (a + b) - (a * A + b * B)) ^ 2 -/ ring
    rw [mul_mul_mul_comm,this]; simp only [u0,u1,u2,v0,v1,v2]; ring
  --> ⊢ … * … = rexp (-(a * b / (a + b)) * (A - B) ^ 2) * (√(π / (a + b)) * (u0 * v0 + (u0 * v2 + u1 * v1 + u2 * v0) / (2 * (a + b)) + 3 * (u2 * v2) / (4 * (a + b) ^ 2)))
  · simp only [u0,u1,u2,v0,v1,v2,hP]; field_simp; ring
lemma p32e {x} (h : 0 ≤ x) : p32 x = √x^3 := by rw [pow_succ,sq_sqrt h,p32]
lemma kk3 (a b) (A B : Space) : kk a b (‖A-B‖^2) = G (a*b/(a+b)) B A := rfl
section
variable {a b : ℝ} (h : 0 < a+b) (A B : Space)
include h
lemma iGG : HI (fun x => G a A x*G b B x) (ov a b (‖A-B‖^2)) := by
  refine (HI.p3 fun k => mom2 h (A k) (B k) 0 0).c (fun x => ?_) ?_
  --> x : Space
  --> ⊢ G a A x * G b B x = ∏ k, (1 - 0 + 0 * (2 * a - 4 * a ^ 2 * (x.ofLp k - A.ofLp k) ^ 2)) * rexp (-a * (x.ofLp k - A.ofLp k) ^ 2) * ((1 - 0 + 0 * (2 * b - 4 * b ^ 2 * (x.ofLp k - B.ofLp k) ^ 2)) * rexp (-b * (x.ofLp k - B.ofLp k) ^ 2))
  · simp [G3,prod_mul_distrib]
  --> ⊢ ov a b (‖A - B‖ ^ 2) = ∏ k, √(π / (a + b)) * rexp (-(a * b / (a + b)) * (A.ofLp k - B.ofLp k) ^ 2) * ((1 - 0) * (1 - 0) + (0 + 0 - 2 * 0 * 0) * (2 * (a * b / (a + b)) - 4 * (a * b / (a + b)) ^ 2 * (A.ofLp k - B.ofLp k) ^ 2) + 0 * 0 * (12 * (a * b / (a + b)) ^ 2 - 48 * (a * b / (a + b)) ^ 3 * (A.ofLp k - B.ofLp k) ^ 2 + 16 * (a * b / (a + b)) ^ 4 * (A.ofLp k - B.ofLp k) ^ 4))
  · rw [ov,p32e (by positivity),kk3]; /-> ⊢ √(π / (a + b)) ^ 3 * G (a * b / (a + b)) B A = … -/ simp [G3,prod_mul_distrib]
lemma iLG : HI (fun x => L a A x*G b B x) (ovl a b (‖A-B‖^2)) := by
  refine (HI.sum univ fun i => HI.p3 fun k => mom2 h (A k) (B k) (if k = i then 1 else 0) 0).c (fun x => ?_) ?_
  --> x : Space
  --> ⊢ L a A x * G b B x = ∑ i, ∏ k, ((1 - if k = i then 1 else 0) + (if k = i then 1 else 0) * (2 * a - 4 * a ^ 2 * (x.ofLp k - A.ofLp k) ^ 2)) * rexp (-a * (x.ofLp k - A.ofLp k) ^ 2) * ((1 - 0 + 0 * (2 * b - 4 * b ^ 2 * (x.ofLp k - B.ofLp k) ^ 2)) * rexp (-b * (x.ofLp k - B.ofLp k) ^ 2))
  · simp only [Fin.prod_univ_three,Fin.sum_univ_three,L,G3,n3]; simp; ring
  · rw [ovl,ov,p32e (by positivity),kk3]; generalize a*b/(a+b) = m; generalize √(π/(a+b)) = q
    --> m q : ℝ
    --> ⊢ q ^ 3 * G m B A * (6 * m - 4 * m ^ 2 * ‖A - B‖ ^ 2) = ∑ i, ∏ k, q * rexp (-m * (A.ofLp k - B.ofLp k) ^ 2) * ((1 - if k = i then 1 else 0) * (1 - 0) + ((if k = i then 1 else 0) + 0 - (2 * if k = i then 1 else 0) * 0) * (2 * m - 4 * m ^ 2 * (A.ofLp k - B.ofLp k) ^ 2) + (if k = i then 1 else 0) * 0 * (12 * m ^ 2 - 48 * m ^ 3 * (A.ofLp k - B.ofLp k) ^ 2 + 16 * m ^ 4 * (A.ofLp k - B.ofLp k) ^ 4))
    simp only [Fin.prod_univ_three,Fin.sum_univ_three,G3,n3]; simp; ring
lemma iLL : HI (fun x => L a A x*L b B x) (ovll a b (‖A-B‖^2)) := by
  refine (HI.sum univ fun i => HI.sum univ fun j => HI.p3 fun k => mom2 h (A k) (B k) (if k = i then 1 else 0) (if k = j then 1 else 0)).c (fun x => ?_) ?_
  --> x : Space
  --> ⊢ L a A x * L b B x = ∑ i, ∑ i_1, ∏ k, ((1 - if k = i then 1 else 0) + (if k = i then 1 else 0) * (2 * a - 4 * a ^ 2 * (x.ofLp k - A.ofLp k) ^ 2)) * rexp (-a * (x.ofLp k - A.ofLp k) ^ 2) * (((1 - if k = i_1 then 1 else 0) + (if k = i_1 then 1 else 0) * (2 * b - 4 * b ^ 2 * (x.ofLp k - B.ofLp k) ^ 2)) * rexp (-b * (x.ofLp k - B.ofLp k) ^ 2))
  · simp only [Fin.prod_univ_three,Fin.sum_univ_three,L,G3,n3]; simp; ring
  · rw [ovll,ov,p32e (by positivity),kk3]; generalize a*b/(a+b) = m; generalize √(π/(a+b)) = q
    --> m q : ℝ  ⊢ (long)
    simp only [Fin.prod_univ_three,Fin.sum_univ_three,G3,n3]; simp; ring
end
lemma p32p {x} (h : 0 < x) : 0 < p32 x := by unfold p32; positivity
lemma p32m {x} (h : 0 ≤ x) (y) : p32 (x*y) = p32 x*p32 y := by simp only [p32,sqrt_mul h]; ring
lemma zGG {t : ℝ} (h : 0 < t) : ∃ c > 0, ∀ x y, HI (fun z => (c*G (2*t) z x)*(c*G (2*t) z y)) (G t x y) := by
  have p : 0 < p32 (π/(2*t+2*t)) := p32p (by positivity)
  refine ⟨√(p32 (π/(2*t+2*t)))⁻¹,by positivity,fun x y => ((iGG (a:=2*t) (b:=2*t) (by positivity) x y).cm (p32 (π/(2*t+2*t)))⁻¹).c (fun z => ?_) ?_⟩
  --> x y z : Space
  --> ⊢ √(p32 (π / (2 * t + 2 * t)))⁻¹ * G (2 * t) z x * (√(p32 (π / (2 * t + 2 * t)))⁻¹ * G (2 * t) z y) = (p32 (π / (2 * t + 2 * t)))⁻¹ * (G (2 * t) x z * G (2 * t) y z)
  · rw [mul_mul_mul_comm,mul_self_sqrt (by positivity),Gs _ z,Gs _ z]
  --> x y : Space  ⊢ G t x y = (p32 (π / (2 * t + 2 * t)))⁻¹ * ov (2 * t) (2 * t) (‖x - y‖ ^ 2)
  · rw [ov,inv_mul_cancel_left₀ p.ne',kk3,Gs]; congr 1; field_simp; /-> ⊢ 1 + 1 = 2 -/ ring
def D (k : Fin 3) (f : Space → ℝ) (x : Space) : ℝ := fderiv ℝ f x (EuclideanSpace.single k 1)
structure Sm1 (f : Space → ℝ) : Prop where
  c : ContDiff ℝ (⊤:ℕ∞) f
  n : Nc f
  d : ∀ k, Nc (D k f)
lemma Sm1.df {f} (h : Sm1 f) : Differentiable ℝ f := h.c.differentiable (by simp)
def HD (k : Fin 3) (f f' : Space → ℝ) : Prop := Differentiable ℝ f ∧ ∀ x, D k f x = f' x
lemma Sm1.hd {f} (h : Sm1 f) (k) : HD k f (D k f) := ⟨h.df,fun _ => rfl⟩
lemma HD.mul {k f f' g g'} (h : HD k f f') (l : HD k g g') : HD k (fun x => f x*g x) fun x => f' x*g x+f x*g' x :=
  ⟨h.1.mul l.1,fun x => by simp [← h.2,← l.2,D,fderiv_fun_mul (h.1 x) (l.1 x)]; /-> ⊢ f x * (fderiv ℝ g x) (EuclideanSpace.single k 1) + g x * (fderiv ℝ f x) (EuclideanSpace.single k 1) = (fderiv ℝ f x) (EuclideanSpace.single k 1) * g x + f x * (fderiv ℝ g x) (EuclideanSpace.single k 1) -/ ring⟩
lemma HD.x (k) (A : Space) : HD k (fun x => x k-A k) fun _ => 1 :=
  ⟨by fun_prop,fun x => by rw [D,HasFDerivAt.fderiv (f := fun x : Space => x k-A k) ((EuclideanSpace.proj k : Space →L[ℝ] ℝ).hasFDerivAt.sub_const (A k))]; /-> ⊢ (EuclideanSpace.proj k) (EuclideanSpace.single k 1) = (fun x => 1) x -/ simp⟩
lemma HD.rad (k) (A : Space) {f f' : ℝ → ℝ} (h : ∀ s, 0 ≤ s → HasDerivAt f (f' s) s) : HD k (fun x => f (‖x-A‖^2)) fun x => 2*(x k-A k)*f' (‖x-A‖^2) := by
  have H (x : Space) : HasFDerivAt (fun x => f (‖x-A‖^2)) _ x := (h _ (sq_nonneg ‖x-A‖)).comp_hasFDerivAt x ((hasFDerivAt_id x).sub_const A).norm_sq
  --> H : ∀ (x : Space), HasFDerivAt (fun x => f (‖x - A‖ ^ 2)) (f' (‖x - A‖ ^ 2) • 2 • (innerSL ℝ) (id x - A) ∘SL ContinuousLinearMap.id ℝ Space) x
  exact ⟨fun x => (H x).differentiableAt,fun x => by rw [D,(H x).fderiv]; simp [EuclideanSpace.inner_single_right]; /-> x : Space  ⊢ f' (‖x - A‖ ^ 2) * (2 * (x.ofLp k - A.ofLp k)) = 2 * (x.ofLp k - A.ofLp k) * f' (‖x - A‖ ^ 2) -/ ring⟩
lemma GD (k a A) : HD k (G a A) fun x => -2*a*((x k-A k)*G a A x) := by
  have := HD.rad k A fun s _ => ((hasDerivAt_id' s).const_mul (-a)).exp
  --> this : HD k (fun x => rexp (-a * ‖x - A‖ ^ 2)) fun x => 2 * (x.ofLp k - A.ofLp k) * (rexp (-a * ‖x - A‖ ^ 2) * (-a * 1))
  exact ⟨this.1,fun x => (this.2 x).trans (by simp only [G]; /-> x : Space  ⊢ 2 * (x.ofLp k - A.ofLp k) * (rexp (-a * ‖x - A‖ ^ 2) * (-a * 1)) = -2 * a * ((x.ofLp k - A.ofLp k) * rexp (-a * ‖x - A‖ ^ 2)) -/ ring)⟩
lemma GS {a} (h : 0 < a) (A) : Sm1 (G a A) := ⟨(contDiff_const.mul ((contDiff_id.sub contDiff_const).norm_sq ℝ)).exp,Gn h A,fun k => ((Gx h A k).cm _).c (GD k a A).2⟩
lemma HD.z {k f f'} (h : HD k f f') (n : Nc f) (m : Nc f') : HI f' 0 := by
  have e := h.2; unfold D at e
  --> e : ∀ (x : Space), (fderiv ℝ f x) (EuclideanSpace.single k 1) = f' x
  refine ⟨m.int,?_⟩
  --> ⊢ ∫ (x : Space), f' x = 0
  simpa [e] using integral_mul_fderiv_eq_neg_fderiv_mul_of_integrable (μ := volume) (f := fun _ => (1:ℝ)) (g := f) (v := EuclideanSpace.single k 1) (by simp) (by simpa [e] using m.int) (by simpa using n.int) (by simp) (fun x _ => h.1 x)
lemma Dlc {f : ℕ → Space → ℝ} (h : ∀ i, Sm1 (f i)) (k n c) : D k (lc n c f) = lc n c fun i => D k (f i) := by
  ext x; unfold D lc
  --> x : Space
  --> ⊢ (fderiv ℝ (fun x => ∑ i ∈ range n, c i * f i x) x) (EuclideanSpace.single k 1) = ∑ i ∈ range n, c i * (fun i x => (fderiv ℝ (f i) x) (EuclideanSpace.single k 1)) i x
  rw [(HasFDerivAt.fun_sum fun i _ => ((h i).df x).hasFDerivAt.const_mul (c i)).fderiv]; /-> ⊢ (∑ i ∈ range n, c i • fderiv ℝ (f i) x) (EuclideanSpace.single k 1) = … -/ simp
lemma Sm1.lc {f : ℕ → Space → ℝ} (h : ∀ i, Sm1 (f i)) {n c} : Sm1 (lc n c f) :=
  ⟨ContDiff.sum fun i _ => contDiff_const.mul (h i).c,Nc.lc fun i => (h i).n,fun k => by rw [Dlc h]; /-> ⊢ Nc (_root_.lc n c fun i => D k (f i)) -/ exact Nc.lc fun i => (h i).d k⟩
lemma Dsub {f g} (h : Sm1 f) (l : Sm1 g) (k x) : D k (fun x => f x-g x) x = D k f x-D k g x := by simp [D,fderiv_fun_sub (h.df x) (l.df x)]
lemma Sm1.sub {f g} (h : Sm1 f) (l : Sm1 g) : Sm1 fun x => f x-g x := ⟨h.c.sub l.c,h.n.sub l.n,fun k => ((h.d k).sub (l.d k)).c (Dsub h l k)⟩
def KK (f g : Space → ℝ) : ℝ := ∑ k, ip (D k f) (D k g)
lemma Sm1.K {f g} (h : Sm1 f) (l : Sm1 g) : HI (fun x => ∑ k, D k f x*D k g x) (KK f g) := HI.sum _ fun k => (h.d k).ip (l.d k)
lemma KKc (f g) : KK f g = KK g f := sum_congr rfl fun _ _ => ipc _ _
lemma KG {a u} (h : 0 < a) (A) (s : Sm1 u) : KK (G a A) u = ip (L a A) u := by
  have H (k) := (((HD.x k A).mul (GD k a A)).mul (s.hd k)).z ((Gx h A k).mul s.n)
    (((((Gn h A).add ((Gx (half_pos h) A k).sq.cm (-2*a))).c (fun x => by rw [Gh a]; ring)).mul s.n).add ((Gx h A k).mul (s.d k)))
  --> H : ∀ (k : Fin 3), HI (fun x => (1 * G a A x + (x.ofLp k - A.ofLp k) * (-2 * a * ((x.ofLp k - A.ofLp k) * G a A x))) * u x + (x.ofLp k - A.ofLp k) * G a A x * D k u x) 0
  refine ((((GS h A).K s).add ((HI.sum univ H).cm (2*a))).c (fun x => ?_) (by simp)).e.symm
  --> x : Space
  --> ⊢ L a A x * u x = ∑ k, D k (G a A) x * D k u x + 2 * a * ∑ i, ((1 * G a A x + (x.ofLp i - A.ofLp i) * (-2 * a * ((x.ofLp i - A.ofLp i) * G a A x))) * u x + (x.ofLp i - A.ofLp i) * G a A x * D i u x)
  simp only [(GD _ a A).2,Fin.sum_univ_three,L,n3,PiLp.sub_apply]; ring
lemma Klc {f : ℕ → Space → ℝ} (h : ∀ i, Sm1 (f i)) {u} (s : Sm1 u) (n c) : KK (lc n c f) u = ∑ i ∈ range n, c i*KK (f i) u := by
  simp only [KK,Dlc h,ip_lc (fun i => (h i).d _) (s.d _),mul_sum]; /-> ⊢ ∑ x, ∑ i ∈ range n, c i * ip (D x (f i)) (D x u) = ∑ i ∈ range n, ∑ i_1, c i * ip (D i_1 (f i)) (D i_1 u) -/ exact sum_comm
lemma Nc.cb {f : Space → ℝ} (h : Nc f) : ∃ C, ∀ A, Integrable (fun x => 1/‖x-A‖*f x) ∧ |∫ x, 1/‖x-A‖*f x| ≤ C := by
  have I : IntegrableOn (fun x : Space => 1/‖x‖) (Metric.ball 0 1) := integrableOn_ball_of_norm_le_rpow (C:=1) (α:=1) (by simp) (by simp) (.of_forall fun x => by simp [rpow_neg_one]) (Measurable.aestronglyMeasurable (by fun_prop))
  have J := I.integrable_indicator measurableSet_ball
  --> J : Integrable ((Metric.ball 0 1).indicator fun x => 1 / ‖x‖) volume
  obtain ⟨m,C,c⟩ := h.bd
  --> m : Measurable f;  C : ℝ;  c : ∀ (x : Space), |f x| ≤ C
  have K (A : Space) := ((HI.mk (J.comp_sub_right A) (integral_sub_right_eq_self _ A)).cm C).add (.of h.int.abs)
  --> K : ∀ (A : Space), HI (fun x => C * (Metric.ball 0 1).indicator (fun x => 1 / ‖x‖) (x - A) + |f x|) (C * ∫ (x : Space), (Metric.ball 0 1).indicator (fun x => 1 / ‖x‖) x ∂volume + ∫ (x : Space), |f x|)
  have l (A x : Space) : ‖1/‖x-A‖*f x‖ ≤ C*(Metric.ball 0 1).indicator (fun x : Space => 1/‖x‖) (x-A)+|f x| := by
    by_cases q : ‖x-A‖ < 1 <;> simp [q]
    --> q : ‖x - A‖ < 1  ⊢ ‖x - A‖⁻¹ * |f x| ≤ C * ‖x - A‖⁻¹ + |f x|
    · nlinarith [c x,abs_nonneg (f x),inv_nonneg.2 (norm_nonneg (x-A))]
    --> q : ¬‖x - A‖ < 1  ⊢ ‖x - A‖⁻¹ * |f x| ≤ |f x|
    · exact mul_le_of_le_one_left (abs_nonneg _) (inv_le_one_of_one_le₀ (not_lt.1 q))
  exact ⟨_,fun A => ⟨(K A).i.mono' (Measurable.aestronglyMeasurable (by fun_prop)) (.of_forall (l A)),(norm_integral_le_of_norm_le (K A).i (.of_forall (l A))).trans (K A).e.le⟩⟩
def pot (f : Space → ℝ) (A : Space) : ℝ := ∫ x, 1/‖x-A‖*f x
lemma Nc.pot {f : Space → ℝ} (h : Nc f) (A) : HI (fun x => 1/‖x-A‖*f x) (pot f A) := .of (h.cb.choose_spec A).1
lemma Nc.pb {f : Space → ℝ} (h : Nc f) : Bd (_root_.pot f) := by
  have := h.1
  --> this : Measurable f
  exact ⟨(StronglyMeasurable.integral_prod_right' (f := fun p : Space × Space => 1/‖p.2-p.1‖*f p.2) (Measurable.stronglyMeasurable (by fun_prop))).measurable,h.cb.imp fun _ h A => (h A).2⟩
def gg (s p : ℕ) := G (ba s p) (v3 (bc s p))
def gl (s p : ℕ) := L (ba s p) (v3 (bc s p))
lemma bap (s p) : 0 < ba s p := exp_pos _
lemma pap (s p q) : 0 < pa s p q := add_pos (bap ..) (bap ..)
lemma ggS (s p) : Sm1 (gg s p) := GS (bap ..) _
lemma ggn (s p) : Nc (gg s p) := (ggS ..).n
lemma gg2 (s p q x) : gg s p x*gg s q x = pk s p q*G (pa s p q) (v3 (pc s p q)) x := by
  rw [gg,gg,GG (pap s p q),mid3,← d3]; /-> ⊢ kk (ba s p) (ba s q) (∑ k ∈ range 3, (bc s p k - bc s q k) ^ 2) * G (ba s p + ba s q) (v3 fun k => (ba s p * bc s p k + ba s q * bc s q k) / (ba s p + ba s q)) x = … -/ rfl
lemma iS (s p q) : HI (fun x => gg s p x*gg s q x) (Sm s p q) := by rw [Sm,bd,d3]; /-> ⊢ HI (fun x => gg s p x * gg s q x) (ov (ba s p) (ba s q) (‖v3 (bc s p) - v3 (bc s q)‖ ^ 2)) -/ exact iGG (pap ..) ..
lemma iT (s p q) : HI (fun x => gl s p x*gg s q x) (Tm s p q) := by rw [Tm,bd,d3]; /-> ⊢ HI (fun x => gl s p x * gg s q x) (ovl (ba s p) (ba s q) (‖v3 (bc s p) - v3 (bc s q)‖ ^ 2)) -/ exact iLG (pap ..) ..
lemma Fa {n} {x} (h : x ∈ range n) : x < n := mem_range.1 h
lemma E1d {a : ℝ} (h : 0 < a) (x) : HasDerivAt (E1 a) (exp (-a*x^2)) x := by
  have c : Continuous fun t : ℝ => exp (-t^2) := by fun_prop
  refine ((((c.integral_hasStrictDerivAt 0 _).hasDerivAt.comp x ((hasDerivAt_id' x).const_mul √a)).const_mul (2/√π)).const_mul (hp/√a)).congr_deriv ?_
  --> ⊢ hp / √a * (2 / √π * (rexp (-(√a * x) ^ 2) * (√a * 1))) = rexp (-a * x ^ 2)
  rw [mul_pow,sq_sqrt h.le,hp]; /-> ⊢ √π / 2 / √a * (2 / √π * (rexp (-(a * x ^ 2)) * (√a * 1))) = rexp (-a * x ^ 2) -/ field_simp
lemma E2d {a : ℝ} (h : 0 < a) (x) : HasDerivAt (E2 a) (E1 a x) x := by
  refine (((hasDerivAt_id' x).mul (E1d h x)).add (((hasDerivAt_pow 2 x).const_mul (-a)).exp.div_const (2*a))).congr_deriv ?_
  --> ⊢ 1 * E1 a x + x * rexp (-a * x ^ 2) + rexp (-a * x ^ 2) * (-a * (↑2 * x ^ (2 - 1))) / (2 * a) = E1 a x
  norm_num; field_simp; /-> ⊢ E1 a x + x * rexp (-(x ^ 2 * a)) + -(x * rexp (-(x ^ 2 * a))) = E1 a x -/ ring
lemma b0e (x) : b0 x = ∫ t in (0:ℝ)..1, exp (-x*t^2) := by
  simp only [b0]; split_ifs with h
  --> h : x < 1e-4  ⊢ boys 0 x = ∫ (t : ℝ) in 0..1, rexp (-x * t ^ 2)
  · simp [boys]
  --> h : ¬x < 1e-4  ⊢ hp * erf √x / √x = ∫ (t : ℝ) in 0..1, rexp (-x * t ^ 2)
  · have p : 0 < x := by linarith
    rw [intervalIntegral.integral_eq_sub_of_hasDerivAt (fun t _ => E1d p t) (Continuous.intervalIntegrable (by fun_prop) _ _)]
    --> ⊢ hp * erf √x / √x = E1 x 1 - E1 x 0
    simp [E1,Numerics.erf]; ring
lemma potG {a} (h : 0 < a) (A C) : pot (G a A) C = 2*π/a*b0 (a*‖A-C‖^2) := by
  have e (x : Space) : ∫ t in Set.Ioi (0:ℝ), G a A x*G (t^2) C x = √π/2*(1/‖x-C‖*G a A x) := by
    have : ∀ t : ℝ, G (t^2) C x = exp (-‖x-C‖^2*t^2) := fun t => by unfold G; congr 1; /-> t : ℝ  ⊢ -t ^ 2 * ‖x - C‖ ^ 2 = -‖x - C‖ ^ 2 * t ^ 2 -/ ring
    simp only [integral_const_mul,this,integral_gaussian_Ioi]; rw [sqrt_div pi_pos.le,sqrt_sq (norm_nonneg _)]; /-> ⊢ G a A x * (√π / ‖x - C‖ / 2) = √π / 2 * (1 / ‖x - C‖ * G a A x) -/ ring
  have I : Integrable (Function.uncurry fun x (t : ℝ) => G a A x*G (t^2) C x) (volume.prod (volume.restrict (Set.Ioi 0))) := by
    refine (integrable_prod_iff (Continuous.aestronglyMeasurable (by unfold G Function.uncurry; fun_prop))).2 ⟨?_,?_⟩
    --> ⊢ ∀ᵐ (x : Space), Integrable (fun y => Function.uncurry (fun x t => G a A x * G (t ^ 2) C x) (x, y)) (volume.restrict (Set.Ioi 0))
    · filter_upwards [volume.ae_ne C] with x hx
      --> x : Space;  hx : x ≠ C
      have := norm_pos_iff.2 (sub_ne_zero.2 hx)
      --> this : 0 < ‖x - C‖
      simpa [G,mul_comm] using ((integrable_exp_neg_mul_sq (pow_pos this 2)).const_mul (G a A x)).restrict (s := Set.Ioi 0)
    --> ⊢ Integrable (fun x => ∫ (y : ℝ) in Set.Ioi 0, ‖Function.uncurry (fun x t => G a A x * G (t ^ 2) C x) (x, y)‖) volume
    · simpa only [Function.uncurry,norm_mul,norm_of_nonneg (G0 ..).le,e] using (((Gn h A).pot C).cm (√π/2)).i
  have S := integral_integral_swap I
  --> S : ∫ (x : Space), ∫ (y : ℝ) in Set.Ioi 0, G a A x * G (y ^ 2) C x = ∫ (y : ℝ) in Set.Ioi 0, ∫ (x : Space), G a A x * G (y ^ 2) C x
  have g (t : ℝ) := (iGG (a:=a) (b:=t^2) (by positivity) A C).e
  --> g : ∀ (t : ℝ), ∫ (x : Space), G a A x * G (t ^ 2) C x = ov a (t ^ 2) (‖A - C‖ ^ 2)
  simp only [e,g] at S; rw [integral_const_mul] at S
  --> S : √π / 2 * ∫ (a_1 : Space), 1 / ‖a_1 - C‖ * G a A a_1 = ∫ (y : ℝ) in Set.Ioi 0, ov a (y ^ 2) (‖A - C‖ ^ 2)
  generalize ‖A-C‖^2 = d at *
  --> d : ℝ;  g : ∀ (t : ℝ), ∫ (x : Space), G a A x * G (t ^ 2) C x = ov a (t ^ 2) d
  --> S : √π / 2 * ∫ (a_1 : Space), 1 / ‖a_1 - C‖ * G a A a_1 = ∫ (y : ℝ) in Set.Ioi 0, ov a (y ^ 2) d
  --> ⊢ pot (G a A) C = 2 * π / a * b0 (a * d)
  have c : Continuous fun t : ℝ => exp (-(a*d)*t^2) := by fun_prop
  have F (u) := (c.integral_hasStrictDerivAt 0 u).hasDerivAt
  --> F : ∀ (u : ℝ), HasDerivAt (fun u => ∫ (x : ℝ) in 0..u, rexp (-(a * d) * x ^ 2)) (rexp (-(a * d) * u ^ 2)) u
  have H (t : ℝ) : HasDerivAt (fun t => π*√π/a*∫ u in (0:ℝ)..t/√(a+t^2), exp (-(a*d)*u^2)) (ov a (t^2) d) t := by
    have p : 0 < a+t^2 := by positivity
    refine (((F _).comp t ((hasDerivAt_id' t).fun_div (((hasDerivAt_pow 2 t).const_add a).sqrt p.ne') (by positivity))).const_mul _).congr_deriv ?_
    --> ⊢ π * √π / a * (rexp (-(a * d) * (t / √(a + t ^ 2)) ^ 2) * ((1 * √(a + t ^ 2) - t * (↑2 * t ^ (2 - 1) / (2 * √(a + t ^ 2)))) / √(a + t ^ 2) ^ 2)) = ov a (t ^ 2) d
    simp only [ov,p32,kk,div_pow,sqrt_div pi_pos.le]; norm_num [sq_sqrt p.le]; field_simp; rw [sq_sqrt p.le]; /-> ⊢ a + t ^ 2 - t ^ 2 = a -/ ring
  have T : Filter.Tendsto (fun t : ℝ => t/√(a+t^2)) .atTop (nhds 1) := by
    have := ((((Filter.tendsto_pow_atTop (α:=ℝ) two_ne_zero).const_div_atTop a).add_const 1).sqrt).inv₀ (by simp)
    --> this : Filter.Tendsto (fun x => (√(a / x ^ 2 + 1))⁻¹) Filter.atTop (nhds (√(0 + 1))⁻¹)
    simp only [zero_add,sqrt_one,inv_one] at this
    --> this : Filter.Tendsto (fun x => (√(a / x ^ 2 + 1))⁻¹) Filter.atTop (nhds 1)
    refine this.congr' ?_
    --> ⊢ (fun x => (√(a / x ^ 2 + 1))⁻¹) =ᶠ[Filter.atTop] fun t => t / √(a + t ^ 2)
    filter_upwards [Filter.eventually_gt_atTop 0] with t ht
    --> t : ℝ;  ht : 0 < t  ⊢ (√(a / t ^ 2 + 1))⁻¹ = t / √(a + t ^ 2)
    rw [div_add_one (by positivity),sqrt_div (by positivity),sqrt_sq ht.le,inv_div]
  rw [integral_Ioi_of_hasDerivAt_of_nonneg' (fun t _ => H t) (fun t _ => by unfold ov p32 kk; positivity) (((F 1).continuousAt.tendsto.comp T).const_mul _)] at S
  --> S : … = (π * √π / a * ∫ (x : ℝ) in 0..1, rexp (-(a * d) * x ^ 2)) - π * √π / a * ∫ (u : ℝ) in 0..0 / √(a + 0 ^ 2), rexp (-(a * d) * u ^ 2)
  simp only [zero_div,intervalIntegral.integral_same,← b0e] at S
  --> S : √π / 2 * ∫ (a_1 : Space), 1 / ‖a_1 - C‖ * G a A a_1 = π * √π / a * b0 (a * d) - π * √π / a * 0
  apply mul_left_cancel₀ (a := √π/2) (by positivity); rw [pot,S]; /-> ⊢ π * √π / a * b0 (a * d) - π * √π / a * 0 = √π / 2 * (2 * π / a * b0 (a * d)) -/ ring
lemma eriG {a b} (ha : 0 < a) (hb : 0 < b) (A B) : ∫ x, G a A x*pot (G b B) x = π/a*(π/b)*√(4*π/(a+b))*b0 (a*b/(a+b)*‖A-B‖^2) := by
  have p : 0 < a*b/(a+b) := by positivity
  have J := ((Gn p (B-A)).pot 0).cm (p32 (π/(a+b)))
  --> J : HI (fun x => p32 (π / (a + b)) * (1 / ‖x - 0‖ * G (a * b / (a + b)) (B - A) x)) (p32 (π / (a + b)) * pot (G (a * b / (a + b)) (B - A)) 0)
  have H := HI.fub (f := fun z : Space => 1/‖z‖) (k := fun z x => G a A x*G b (B-z) x) (K := fun z => p32 (π/(a+b))*G (a*b/(a+b)) (B-A) z) (by fun_prop) (by unfold G; fun_prop) (fun _ _ => (mul_pos (G0 ..) (G0 ..)).le)
    (fun z => (iGG (add_pos ha hb) A (B-z)).c (fun _ => rfl) (by rw [ov,kk,G,show z-(B-A) = A-(B-z) by abel])) (J.c (fun z => by simp; ring) rfl).i
  --> H : HI (fun z => ∫ (x : Space), 1 / ‖x‖ * (G a A z * G b (B - x) z)) (∫ (x : Space), 1 / ‖x‖ * (p32 (π / (a + b)) * G (a * b / (a + b)) (B - A) x))
  refine (H.c (fun x => ?_) (J.c (fun z => by simp; ring) ?_).e.symm).e
  --> x : Space  ⊢ G a A x * pot (G b B) x = ∫ (x_1 : Space), 1 / ‖x_1‖ * (G a A x * G b (B - x_1) x)
  · rw [pot,← integral_add_left_eq_self _ x,← integral_const_mul]; congr 1; ext z
    --> z : Space  ⊢ G a A x * (1 / ‖x + z - x‖ * G b B (x + z)) = 1 / ‖z‖ * (G a A x * G b (B - z) x)
    simp only [G,add_sub_cancel_left,sub_sub_eq_add_sub]; /-> ⊢ rexp (-a * ‖x - A‖ ^ 2) * (1 / ‖z‖ * rexp (-b * ‖x + z - B‖ ^ 2)) = 1 / ‖z‖ * (rexp (-a * ‖x - A‖ ^ 2) * rexp (-b * ‖x + z - B‖ ^ 2)) -/ ring
  --> ⊢ … = p32 (π / (a + b)) * pot (G (a * b / (a + b)) (B - A)) 0
  · rw [potG p,sub_zero,norm_sub_rev B,p32,mul_div_assoc 4,sqrt_mul (by norm_num),show √4 = 2 by norm_num]; /-> ⊢ π / a * (π / b) * (2 * √(π / (a + b))) * b0 (a * b / (a + b) * ‖A - B‖ ^ 2) = π / (a + b) * √(π / (a + b)) * (2 * π / (a * b / (a + b)) * b0 (a * b / (a + b) * ‖A - B‖ ^ 2)) -/ field_simp
lemma hyd {a u} (ha : 0 < a) (A : Space) (s : Sm1 u) (c : ℝ) (hc : 0 ≤ c) :
    2*c*pot (fun x => G a A x*u x^2) A ≤ ∫ x, (G a A x*(∑ k, D k u x*D k u x)+(c^2*G a A x+2*a*c*(‖x-A‖*G a A x))*u x^2) := by
  have g := Gn ha A
  --> g : Nc (G a A)
  have R := ((g.mul (Nc.sum univ fun k => (s.d k).mul (s.d k))).add (((g.cm (c^2)).add ((Gr ha A).cm (2*a*c))).mul s.n.sq)).hi
  --> R : HI (fun x => G a A x * ∑ i, D i u x * D i u x + (c ^ 2 * G a A x + 2 * a * c * (‖x - A‖ * G a A x)) * u x ^ 2) (∫ (x : Space), G a A x * ∑ i, D i u x * D i u x + (c ^ 2 * G a A x + 2 * a * c * (‖x - A‖ * G a A x)) * u x ^ 2)
  have N := g.mul s.n.sq
  --> N : Nc fun x => G a A x * u x ^ 2
  have rl (e : ℝ) (he : 0 < e) (x : Space) : ‖x-A‖ ≤ √(‖x-A‖^2+e) := le_sqrt_of_sq_le (by linarith)
  have T : Filter.Tendsto (fun e : ℝ => ∫ x, (√(‖x-A‖^2+e))⁻¹*(G a A x*u x^2)) (nhdsWithin 0 (Set.Ioi 0)) (nhds (pot (fun x => G a A x*u x^2) A)) := by
    refine tendsto_integral_filter_of_dominated_convergence _ (.of_forall fun e => (Measurable.mul (by fun_prop) N.1).aestronglyMeasurable) ?_ (N.pot A).i ?_
    --> ⊢ ∀ᶠ (n : ℝ) in nhdsWithin 0 (Set.Ioi 0), ∀ᵐ (a_1 : Space), ‖(√(‖a_1 - A‖ ^ 2 + n))⁻¹ * (G a A a_1 * u a_1 ^ 2)‖ ≤ 1 / ‖a_1 - A‖ * (G a A a_1 * u a_1 ^ 2)
    · filter_upwards [self_mem_nhdsWithin] with e he
      --> e : ℝ;  he : e ∈ Set.Ioi 0
      --> ⊢ ∀ᵐ (a_1 : Space), ‖(√(‖a_1 - A‖ ^ 2 + e))⁻¹ * (G a A a_1 * u a_1 ^ 2)‖ ≤ …
      filter_upwards [volume.ae_ne A] with x hx
      --> x : Space;  hx : x ≠ A
      --> ⊢ ‖(√(‖x - A‖ ^ 2 + e))⁻¹ * (G a A x * u x ^ 2)‖ ≤ 1 / ‖x - A‖ * (G a A x * u x ^ 2)
      have := norm_pos_iff.2 (sub_ne_zero.2 hx); have := G0 a A x
      --> this✝ : 0 < ‖x - A‖;  this : 0 < G a A x
      rw [norm_of_nonneg (by positivity),one_div]; gcongr; /-> ⊢ ‖x - A‖ ≤ √(‖x - A‖ ^ 2 + e) -/ exact rl e he x
    --> ⊢ ∀ᵐ (a_1 : Space), Filter.Tendsto (fun n => (√(‖a_1 - A‖ ^ 2 + n))⁻¹ * (G a A a_1 * u a_1 ^ 2)) (nhdsWithin 0 (Set.Ioi 0)) (nhds (1 / ‖a_1 - A‖ * (fun x => G a A x * u x ^ 2) a_1))
    · filter_upwards [volume.ae_ne A] with x hx
      --> x : Space;  hx : x ≠ A
      --> ⊢ Filter.Tendsto (fun n => (√(‖x - A‖ ^ 2 + n))⁻¹ * (G a A x * u x ^ 2)) (nhdsWithin 0 (Set.Ioi 0)) (nhds (1 / ‖x - A‖ * (G a A x * u x ^ 2)))
      have := norm_pos_iff.2 (sub_ne_zero.2 hx)
      --> this : 0 < ‖x - A‖
      have : ContinuousAt (fun e => (√(‖x-A‖^2+e))⁻¹*(G a A x*u x^2)) 0 := by fun_prop (disch := positivity)
      simpa using this.tendsto.mono_left nhdsWithin_le_nhds
  refine le_of_tendsto (T.const_mul _) ?_
  --> ⊢ ∀ᶠ (c_1 : ℝ) in nhdsWithin 0 (Set.Ioi 0), 2 * c * ∫ (x : Space), (√(‖x - A‖ ^ 2 + c_1))⁻¹ * (G a A x * u x ^ 2) ≤ …
  filter_upwards [self_mem_nhdsWithin] with e (he : 0 < e)
  --> e : ℝ;  he : 0 < e  ⊢ 2 * c * ∫ (x : Space), (√(‖x - A‖ ^ 2 + e))⁻¹ * (G a A x * u x ^ 2) ≤ …
  let q (x : Space) := (√(‖x-A‖^2+e))⁻¹
  have q0 (x) : 0 < q x := by simp only [q]; /-> ⊢ 0 < (√(‖x - A‖ ^ 2 + e))⁻¹ -/ positivity
  have qr (x) : ‖x-A‖*q x ≤ 1 := div_le_one_of_le₀ (rl e he x) (sqrt_nonneg _)
  have bq : Bd q := ⟨by fun_prop,(√e)⁻¹,fun x => by rw [abs_of_pos (q0 x)]; simp only [q]; gcongr; /-> x : Space  ⊢ e ≤ ‖x - A‖ ^ 2 + e -/ nlinarith [sq_nonneg ‖x-A‖]⟩
  have dq (k) : HD k q fun x => 2*(x k-A k)*(-q x^3/2) := HD.rad k A (f := fun s => (√(s+e))⁻¹) (f' := fun s => -(√(s+e))⁻¹^3/2) fun s hs =>
    ((((hasDerivAt_id' s).add_const e).sqrt (by positivity)).inv (by positivity)).congr_deriv (by ring)
  have H (k) := ((((HD.x k A).mul (GD k a A)).mul (dq k)).mul ((s.hd k).mul (s.hd k))).z (((Gx ha A k).mb bq).mul (s.n.mul s.n))
    (((((g.mb bq).sub ((Gx (half_pos ha) A k).sq.mb (bq.mul (bq.sq.add (.const (2*a)))))).c (fun x => by rw [Gh a]; ring)).mul (s.n.mul s.n)).add (((Gx ha A k).mb bq).mul (((s.d k).mul s.n).add (s.n.mul (s.d k)))))
  --> H : ∀ (k : Fin 3), HI (fun x => ((1 * G a A x + (x.ofLp k - A.ofLp k) * (-2 * a * ((x.ofLp k - A.ofLp k) * G a A x))) * q x + (x.ofLp k - A.ofLp k) * G a A x * (2 * (x.ofLp k - A.ofLp k) * (-q x ^ 3 / 2))) * (u x * u x) + (x.ofLp k - A.ofLp k) * G a A x * q x * (D k u x * u x + u x * D k u x)) 0
  refine (((bq.nc N).hi.cm (2*c)).le (R.add ((HI.sum univ H).cm c)) fun x => ?_).trans (by simp)
  --> x : Space
  --> ⊢ 2 * c * (q x * (G a A x * u x ^ 2)) ≤ G a A x * ∑ i, D i u x * D i u x + … + c * ∑ i, (((1 * G a A x + (x.ofLp i - A.ofLp i) * (-2 * a * ((x.ofLp i - A.ofLp i) * G a A x))) * q x + (x.ofLp i - A.ofLp i) * G a A x * (2 * (x.ofLp i - A.ofLp i) * (-q x ^ 3 / 2))) * (u x * u x) + (x.ofLp i - A.ofLp i) * G a A x * q x * (D i u x * u x + u x * D i u x))
  have := G0 a A x; have := q0 x
  --> this✝ : 0 < G a A x;  this : 0 < q x
  have h1 := sub_nonneg.2 (qr x)
  --> h1 : 0 ≤ 1 - ‖x - A‖ * q x
  have : 0 ≤ G a A x*((∑ k, (D k u x+c*q x*(x k-A k)*u x)^2)+(1-‖x-A‖*q x)*u x^2*((c^2+c*q x)*(1+‖x-A‖*q x)+2*a*c*‖x-A‖)) := by positivity
  have n := n3 (x-A)
  --> n : ‖x - A‖ ^ 2 = (x - A).ofLp 0 ^ 2 + (x - A).ofLp 1 ^ 2 + (x - A).ofLp 2 ^ 2
  simp only [Fin.sum_univ_three,PiLp.sub_apply] at this n ⊢
  --> n : ‖x - A‖ ^ 2 = (x.ofLp 0 - A.ofLp 0) ^ 2 + (x.ofLp 1 - A.ofLp 1) ^ 2 + (x.ofLp 2 - A.ofLp 2) ^ 2
  --> this : 0 ≤ G a A x * ((D 0 u x + c * q x * (x.ofLp 0 - A.ofLp 0) * u x) ^ 2 + (D 1 u x + c * q x * (x.ofLp 1 - A.ofLp 1) * u x) ^ 2 + (D 2 u x + c * q x * (x.ofLp 2 - A.ofLp 2) * u x) ^ 2 + …)
  --> ⊢ (long)
  linear_combination this - (G a A x*u x^2*((c^2+c*q x)*q x^2+2*a*c*q x))*n
lemma zN {t s r : ℝ} (ht : 0 < t) (hs : 0 ≤ s) (hr : 0 ≤ r) (A B : Space) :
    HI (fun z => Nf (2*t) s (‖z-A‖^2)*Nf (2*t) r (‖z-B‖^2)) (p32 (π/(4*t))*Nf t (s+r) (‖A-B‖^2)) := by
  refine ((iGG (a:=2*t/(1+2*t*s)) (b:=2*t/(1+2*t*r)) (by positivity) A B).cm (p32 (1/(1+2*t*s))*p32 (1/(1+2*t*r)))).c (fun z => by simp only [Nf,G]; ring) ?_
  --> ⊢ p32 (π / (4 * t)) * Nf t (s + r) (‖A - B‖ ^ 2) = p32 (1 / (1 + 2 * t * s)) * p32 (1 / (1 + 2 * t * r)) * ov (2 * t / (1 + 2 * t * s)) (2 * t / (1 + 2 * t * r)) (‖A - B‖ ^ 2)
  simp only [Nf,ov,kk,← mul_assoc]; repeat rw [← p32m (by positivity)]
  --> ⊢ p32 (π / (4 * t) * (1 / (1 + t * (s + r)))) * rexp (-(t / (1 + t * (s + r))) * ‖A - B‖ ^ 2) = p32 (1 / (1 + 2 * t * s) * (1 / (1 + 2 * t * r)) * (π / (2 * t / (1 + 2 * t * s) + 2 * t / (1 + 2 * t * r)))) * rexp (-(2 * t / (1 + 2 * t * s) * (2 * t / (1 + 2 * t * r)) / (2 * t / (1 + 2 * t * s) + 2 * t / (1 + 2 * t * r))) * ‖A - B‖ ^ 2)
  congr 2
  --> ⊢ π / (4 * t) * (1 / (1 + t * (s + r))) = … * …
  · field_simp; /-> ⊢ 2 * (1 + t * r * 2 + (1 + t * s * 2)) = 4 * (1 + t * (s + r)) -/ ring
  --> ⊢ -(t / (1 + t * (s + r))) * ‖A - B‖ ^ 2 = … * ‖A - B‖ ^ 2
  · congr 2; field_simp; /-> ⊢ 1 + t * r * 2 + (1 + t * s * 2) = (1 + t * (s + r)) * 2 -/ ring
lemma ons {ι κ} (I : Finset ι) (K : Finset κ) {t : ℝ} (ht : 0 < t) (x : ι → Space) (a : ι → ℝ) (A : κ → Space) (q s : κ → ℝ) (hs : ∀ k, 0 ≤ s k) :
    2*∑ i ∈ I, a i*∑ k ∈ K, q k*Nf t (s k) (‖x i-A k‖^2) ≤ ∑ i ∈ I, ∑ j ∈ I, a i*a j*G t (x i) (x j)+∑ k ∈ K, ∑ l ∈ K, q k*q l*Nf t (s k+s l) (‖A k-A l‖^2) := by
  have H := (((HI.sum I fun i => HI.sum K fun k => (zN ht le_rfl (hs k) (x i) (A k)).cm (a i*q k)).cm 2).le
    ((HI.sum I fun i => HI.sum I fun j => (zN ht le_rfl le_rfl (x i) (x j)).cm (a i*a j)).add (HI.sum K fun k => HI.sum K fun l => (zN ht (hs k) (hs l) (A k) (A l)).cm (q k*q l)))) (fun z => by
      --> z : Space
      --> ⊢ 2 * ∑ i ∈ I, ∑ i_1 ∈ K, a i * q i_1 * (Nf (2 * t) 0 (‖z - x i‖ ^ 2) * Nf (2 * t) (s i_1) (‖z - A i_1‖ ^ 2)) ≤ ∑ i ∈ I, ∑ i_1 ∈ I, a i * a i_1 * (Nf (2 * t) 0 (‖z - x i‖ ^ 2) * Nf (2 * t) 0 (‖z - x i_1‖ ^ 2)) + ∑ i ∈ K, ∑ i_1 ∈ K, q i * q i_1 * (Nf (2 * t) (s i) (‖z - A i‖ ^ 2) * Nf (2 * t) (s i_1) (‖z - A i_1‖ ^ 2))
      simp only [fun x y z => mul_mul_mul_comm (G:=ℝ) x y (Nf (2*t) 0 z),fun x y k z => mul_mul_mul_comm (G:=ℝ) x y (Nf (2*t) (s k) z),← sum_mul_sum]; /-> ⊢ 2 * ((∑ i ∈ I, a i * Nf (2 * t) 0 (‖z - x i‖ ^ 2)) * ∑ j ∈ K, q j * Nf (2 * t) (s j) (‖z - A j‖ ^ 2)) ≤ (∑ i ∈ I, a i * Nf (2 * t) 0 (‖z - x i‖ ^ 2)) * ∑ i ∈ I, a i * Nf (2 * t) 0 (‖z - x i‖ ^ 2) + (∑ j ∈ K, q j * Nf (2 * t) (s j) (‖z - A j‖ ^ 2)) * ∑ j ∈ K, q j * Nf (2 * t) (s j) (‖z - A j‖ ^ 2) -/ nlinarith [two_mul_le_add_sq (∑ i ∈ I, a i*Nf (2*t) 0 (‖z-x i‖^2)) (∑ k ∈ K, q k*Nf (2*t) (s k) (‖z-A k‖^2))])
  --> H : 2 * ∑ i ∈ I, ∑ i_1 ∈ K, a i * q i_1 * (p32 (π / (4 * t)) * Nf t (0 + s i_1) (‖x i - A i_1‖ ^ 2)) ≤ ∑ i ∈ I, ∑ i_1 ∈ I, a i * a i_1 * (p32 (π / (4 * t)) * Nf t (0 + 0) (‖x i - x i_1‖ ^ 2)) + ∑ i ∈ K, ∑ i_1 ∈ K, q i * q i_1 * (p32 (π / (4 * t)) * Nf t (s i + s i_1) (‖A i - A i_1‖ ^ 2))
  have e (x y : Space) : Nf t 0 (‖x-y‖^2) = G t x y := by rw [Gs]; /-> ⊢ Nf t 0 (‖x - y‖ ^ 2) = G t y x -/ simp [Nf,p32,G]
  simp only [zero_add,e,mul_left_comm _ (p32 _),← mul_sum,← mul_add] at H
  --> H : p32 (π / (4 * t)) * (2 * ∑ i ∈ I, ∑ i_1 ∈ K, a i * q i_1 * Nf t (s i_1) (‖x i - A i_1‖ ^ 2)) ≤ p32 (π / (4 * t)) * (∑ i ∈ I, ∑ i_1 ∈ I, a i * a i_1 * G t (x i) (x i_1) + ∑ i ∈ K, ∑ i_1 ∈ K, q i * q i_1 * …)
  simpa only [mul_sum,mul_assoc] using le_of_mul_le_mul_left H (p32p (by positivity))
-- boxes
def ind (a b x : ℝ) : ℝ := if a ≤ x ∧ x < b then 1 else 0
def bo3 (l h : Space) (x : Space) : ℝ := ∏ k, ind (l k) (h k) (x k)
lemma boxe (l h x) : bo3 l h x = if ∀ k, l k ≤ x k ∧ x k < h k then 1 else 0 := by simp [bo3,ind,prod_boole]
lemma box0 (l h x) : 0 ≤ bo3 l h x := by rw [boxe]; /-> ⊢ 0 ≤ if ∀ (k : Fin 3), l.ofLp k ≤ x.ofLp k ∧ x.ofLp k < h.ofLp k then 1 else 0 -/ positivity
@[fun_prop] lemma indm (a b) : Measurable (ind a b) := Measurable.ite measurableSet_Ico measurable_const measurable_const
lemma boxn (l h) : Nc (bo3 l h) := by
  refine ⟨by unfold bo3; fun_prop,exp (√(∑ k, (l k^2+h k^2))),by positivity,fun x => ?_⟩
  --> x : Space  ⊢ |bo3 l h x| ≤ rexp √(∑ k, (l.ofLp k ^ 2 + h.ofLp k ^ 2)) * Env.e x
  rw [boxe,env3]; split_ifs with q
  --> q : ∀ (k : Fin 3), l.ofLp k ≤ x.ofLp k ∧ x.ofLp k < h.ofLp k
  --> ⊢ |1| ≤ rexp √(∑ k, (l.ofLp k ^ 2 + h.ofLp k ^ 2)) * rexp (-‖x‖)
  · rw [← exp_add,abs_one,one_le_exp_iff,← sub_eq_add_neg,sub_nonneg,EuclideanSpace.norm_eq]; gcongr with k
    --> k : Fin 3;  a✝ : k ∈ univ  ⊢ ‖x.ofLp k‖ ^ 2 ≤ l.ofLp k ^ 2 + h.ofLp k ^ 2
    rw [norm_eq_abs,sq_abs]; obtain ⟨_,_⟩ := q k; /-> left✝ : l.ofLp k ≤ x.ofLp k;  right✝ : x.ofLp k < h.ofLp k  ⊢ x.ofLp k ^ 2 ≤ l.ofLp k ^ 2 + h.ofLp k ^ 2 -/ rcases le_total 0 (x k) with _|_ <;> nlinarith
  --> q : ¬∀ (k : Fin 3), l.ofLp k ≤ x.ofLp k ∧ x.ofLp k < h.ofLp k
  --> ⊢ |0| ≤ rexp √(∑ k, (l.ofLp k ^ 2 + h.ofLp k ^ 2)) * rexp (-‖x‖)
  · simp; /-> ⊢ 0 ≤ rexp √(∑ x, (l.ofLp x ^ 2 + h.ofLp x ^ 2)) * rexp (-‖x‖) -/ positivity
lemma inde (a b) (f : ℝ → ℝ) (x) : ind a b x*f x = (Set.Ico a b).indicator f x := by simp [ind,Set.indicator]
lemma indI {a b} (h : a ≤ b) {f F : ℝ → ℝ} (d : ∀ x, HasDerivAt F (f x) x) (c : Continuous f) : HI (fun x => ind a b x*f x) (F b-F a) := by
  simp only [inde]
  --> ⊢ HI (fun x => (Set.Ico a b).indicator f x) (F b - F a)
  refine ⟨(c.integrableOn_Icc.mono_set Set.Ico_subset_Icc_self).integrable_indicator measurableSet_Ico,?_⟩
  --> ⊢ ∫ (x : ℝ), (Set.Ico a b).indicator f x = F b - F a
  rw [integral_indicator measurableSet_Ico,integral_Ico_eq_integral_Ioc,← intervalIntegral.integral_of_le h,intervalIntegral.integral_eq_sub_of_hasDerivAt (fun x _ => d x) (c.intervalIntegrable _ _)]
section
variable {l h : Space} (o : ∀ k, l k ≤ h k)
include o
lemma boxI {f F : Fin 3 → ℝ → ℝ} (d : ∀ k x, HasDerivAt (F k) (f k x) x) (c : ∀ k, Continuous (f k)) : HI (fun x => bo3 l h x*∏ k, f k (x k)) (∏ k, (F k (h k)-F k (l k))) :=
  (HI.p3 fun k => indI (o k) (d k) (c k)).c (fun _ => prod_mul_distrib.symm) rfl
lemma box1 : HI (bo3 l h) (∏ k, (h k-l k)) := (boxI o (fun _ => hasDerivAt_id') (by fun_prop)).c (by simp) rfl
lemma boxG {a} (p : 0 < a) (A : Space) : HI (fun x => bo3 l h x*G a A x) (∏ k, (E1 a (h k-A k)-E1 a (l k-A k))) := by
  simp only [G3]; /-> ⊢ HI (fun x => bo3 l h x * ∏ x_1, rexp (-a * (x.ofLp x_1 - A.ofLp x_1) ^ 2)) (∏ x, (E1 a (h.ofLp x - A.ofLp x) - E1 a (l.ofLp x - A.ofLp x))) -/ exact boxI o (fun k x => (E1d p _).comp_sub_const x (A k)) (by fun_prop)
lemma boxL {a} (p : 0 < a) (A : Space) : HI (fun x => bo3 l h x*L a A x) (∑ j, ∏ k, if k = j then 2*a*(h k-A k)*exp (-a*(h k-A k)^2)-2*a*(l k-A k)*exp (-a*(l k-A k)^2) else E1 a (h k-A k)-E1 a (l k-A k)) := by
  refine (HI.sum univ fun j => boxI o (f := fun k x => (if k = j then 2*a-4*a^2*(x-A k)^2 else 1)*exp (-a*(x-A k)^2)) (F := fun k x => if k = j then 2*a*(x-A k)*exp (-a*(x-A k)^2) else E1 a (x-A k)) (fun k x => ?_) (fun k => by split_ifs <;> fun_prop)).c (fun x => ?_) (by simp only [ite_sub_ite])
  --> j k : Fin 3;  x : ℝ
  --> ⊢ HasDerivAt (fun x => if k = j then 2 * a * (x - A.ofLp k) * rexp (-a * (x - A.ofLp k) ^ 2) else E1 a (x - A.ofLp k)) ((if k = j then 2 * a - 4 * a ^ 2 * (x - A.ofLp k) ^ 2 else 1) * rexp (-a * (x - A.ofLp k) ^ 2)) x
  · split_ifs
    --> h✝ : k = j
    --> ⊢ HasDerivAt (fun x => …) ((2 * a - 4 * a ^ 2 * (x - A.ofLp k) ^ 2) * rexp (-a * (x - A.ofLp k) ^ 2)) x
    · have := (hasDerivAt_id' x).sub_const (A k)
      --> this : HasDerivAt (fun x => x - A.ofLp k) 1 x
      exact ((this.const_mul (2*a)).mul ((this.fun_pow 2).const_mul (-a)).exp).congr_deriv (by simp; /-> ⊢ 2 * a * rexp (-(a * (x - A.ofLp k) ^ 2)) + -(2 * a * (x - A.ofLp k) * (rexp (-(a * (x - A.ofLp k) ^ 2)) * (a * (2 * (x - A.ofLp k))))) = … * rexp (-(a * (x - A.ofLp k) ^ 2)) -/ ring)
    --> h✝ : ¬k = j  ⊢ HasDerivAt (fun x => E1 a (x - A.ofLp k)) (1 * rexp (-a * (x - A.ofLp k) ^ 2)) x
    · rw [one_mul]; /-> ⊢ HasDerivAt (fun x => E1 a (x - A.ofLp k)) (rexp (-a * (x - A.ofLp k) ^ 2)) x -/ exact (E1d p _).comp_sub_const x (A k)
  --> x : Space
  --> ⊢ bo3 l h x * L a A x = ∑ i, bo3 l h x * ∏ k, (if k = i then 2 * a - 4 * a ^ 2 * (x.ofLp k - A.ofLp k) ^ 2 else 1) * rexp (-a * (x.ofLp k - A.ofLp k) ^ 2)
  · simp only [L,G3,n3,Fin.sum_univ_three,Fin.prod_univ_three]; simp; ring
lemma boxB {a} (p : 0 < a) {m n : Space} (o' : ∀ k, m k ≤ n k) : HI (fun x => bo3 l h x*∫ y, bo3 m n y*G a x y) (∏ k, (E2 a (h k-m k)-E2 a (h k-n k)-(E2 a (l k-m k)-E2 a (l k-n k)))) := by
  have c : Continuous (E1 a) := continuous_iff_continuousAt.2 fun x => (E1d p x).continuousAt
  refine (boxI o (fun k x => ((E2d p _).comp_sub_const x (m k)).fun_sub ((E2d p _).comp_sub_const x (n k))) (by fun_prop)).c (fun x => ?_) rfl
  --> x : Space  ⊢ … = bo3 l h x * ∏ k, (E1 a (x.ofLp k - m.ofLp k) - E1 a (x.ofLp k - n.ofLp k))
  congr 1
  --> ⊢ ∫ (y : Space), bo3 m n y * G a x y = ∏ k, (E1 a (x.ofLp k - m.ofLp k) - E1 a (x.ofLp k - n.ofLp k))
  refine ((boxI o' (fun k y => ((E1d p _).comp_const_sub (x k) y).fun_neg) (by fun_prop)).c (fun y => by rw [Gs,G3]; simp) (by congr! 1; ring)).e
end
lemma wirt {a b E : ℝ} (h : a < b) (hE : 0 < E) (l : (b-a)^2*E ≤ 9.8596) {f f' : ℝ → ℝ} (d : ∀ x, HasDerivAt f (f' x) x) (c' : Continuous f') :
    E*((∫ x in a..b, f x^2)-(∫ x in a..b, f x)^2/(b-a)) ≤ ∫ x in a..b, f' x^2 := by
  have c : Continuous f := continuous_iff_continuousAt.2 fun x => (d x).continuousAt
  obtain ⟨w,w0,rfl⟩ : ∃ w, 0 < w ∧ E = w^2 := ⟨√E,sqrt_pos.2 hE,(sq_sqrt hE.le).symm⟩
  --> ⊢ w ^ 2 * ((∫ (x : ℝ) in a..b, f x ^ 2) - (∫ (x : ℝ) in a..b, f x) ^ 2 / (b - a)) ≤ ∫ (x : ℝ) in a..b, f' x ^ 2
  have hb := sub_pos.2 h
  --> hb : 0 < b - a
  obtain ⟨m,hm⟩ : ∃ m, ∫ x in a..b, f x = m*(b-a) := ⟨_,(div_mul_cancel₀ _ hb.ne').symm⟩
  let F (x) := (∫ t in a..x, f t)-m*(x-a)
  have dF (x) : HasDerivAt F (f x-m*1) x := (c.integral_hasStrictDerivAt a x).hasDerivAt.sub (((hasDerivAt_id' x).sub_const a).const_mul m)
  have lw : (b-a)*w < π := lt_of_le_of_lt (by nlinarith) pi_gt_d2
  have dT (x) (hx : x ∈ Set.Icc a b) : HasDerivAt (fun x => tan (w*(x-(a+b)/2))) (w*(1+tan (w*(x-(a+b)/2))^2)) x := by
    have p : 0 < cos (w*(x-(a+b)/2)) := cos_pos_of_mem_Ioo ⟨by nlinarith [hx.1],by nlinarith [hx.2]⟩
    refine ((hasDerivAt_tan p.ne').comp x (((hasDerivAt_id' x).sub_const _).const_mul w)).congr_deriv ?_
    --> ⊢ 1 / cos (w * (x - (a + b) / 2)) ^ 2 * (w * 1) = w * (1 + tan (w * (x - (a + b) / 2)) ^ 2)
    rw [← inv_one_add_tan_sq p.ne']; simp; /-> ⊢ (1 + tan (w * (x - (a + b) / 2)) ^ 2) * w = w * (1 + tan (w * (x - (a + b) / 2)) ^ 2) -/ ring
  have H (x) (hx) := ((((((c'.fun_pow 2).integral_hasStrictDerivAt a x).hasDerivAt.fun_sub (((c.fun_pow 2).integral_hasStrictDerivAt a x).hasDerivAt.const_mul (w^2))).fun_add ((hasDerivAt_id' x).const_mul (w^2*m^2))).fun_add (((dF x).fun_mul (d x)).const_mul (2*w^2))).fun_add (((dT x hx).fun_mul ((dF x).fun_pow 2)).const_mul (w^3)))
  have M := monotoneOn_of_hasDerivWithinAt_nonneg (convex_Icc a b) (fun x hx => (H x hx).continuousAt.continuousWithinAt) (fun x hx => (H x (interior_subset hx)).hasDerivWithinAt) (fun x _ => by
    --> x : ℝ;  x✝ : x ∈ interior (Set.Icc a b)
    --> ⊢ 0 ≤ f' x ^ 2 - w ^ 2 * f x ^ 2 + w ^ 2 * m ^ 2 * 1 + 2 * w ^ 2 * ((f x - m * 1) * f x + F x * f' x) + w ^ 3 * (w * (1 + tan (w * (x - (a + b) / 2)) ^ 2) * F x ^ 2 + tan (w * (x - (a + b) / 2)) * (↑2 * F x ^ (2 - 1) * (f x - m * 1)))
    generalize tan _ = T; generalize F x = y; norm_num; nlinarith [sq_nonneg (f' x+w^2*y),sq_nonneg (w*(f x-m+w*T*y))]) ⟨le_rfl,h.le⟩ ⟨h.le,le_rfl⟩ h.le
  --> M : (fun i => ((∫ (x : ℝ) in a..i, f' x ^ 2) - w ^ 2 * ∫ (x : ℝ) in a..i, f x ^ 2) + w ^ 2 * m ^ 2 * i + 2 * w ^ 2 * (F i * f i) + w ^ 3 * (tan (w * (i - (a + b) / 2)) * F i ^ 2)) a ≤ (fun i => ((∫ (x : ℝ) in a..i, f' x ^ 2) - w ^ 2 * ∫ (x : ℝ) in a..i, f x ^ 2) + w ^ 2 * m ^ 2 * i + 2 * w ^ 2 * (F i * f i) + w ^ 3 * (tan (w * (i - (a + b) / 2)) * F i ^ 2)) b
  simp [F,hm] at M
  --> M : w ^ 2 * m ^ 2 * a ≤ ((∫ (x : ℝ) in a..b, f' x ^ 2) - w ^ 2 * ∫ (x : ℝ) in a..b, f x ^ 2) + w ^ 2 * m ^ 2 * b
  rw [hm,show (m*(b-a))^2/(b-a) = m^2*(b-a) by field_simp]; /-> ⊢ w ^ 2 * ((∫ (x : ℝ) in a..b, f x ^ 2) - m ^ 2 * (b - a)) ≤ ∫ (x : ℝ) in a..b, f' x ^ 2 -/ linarith
section
variable {α β : Type*} [MeasurableSpace α] [MeasurableSpace β] {μ : Measure α} {ν : Measure β} [IsProbabilityMeasure μ] [IsProbabilityMeasure ν]
lemma Bd.int {f : α → ℝ} (h : Bd f) : Integrable f μ := .of_bound h.1.aestronglyMeasurable _ (.of_forall h.2.choose_spec)
def vr (μ : Measure α) (f : α → ℝ) : ℝ := ∫ x, f x^2 ∂μ-(∫ x, f x ∂μ)^2
lemma vre {f : α → ℝ} (h : Bd f) : vr μ f = ∫ x, (f x-∫ y, f y ∂μ)^2 ∂μ := by
  simp only [sub_sq]; rw [integral_add,integral_sub,integral_mul_const,integral_const_mul]
  --> ⊢ vr μ f = ∫ (a : α), f a ^ 2 ∂μ - (2 * ∫ (a : α), f a ∂μ) * ∫ (y : α), f y ∂μ + ∫ (a : α), (∫ (y : α), f y ∂μ) ^ 2 ∂μ
  · simp [vr]; /-> ⊢ ∫ (x : α), f x ^ 2 ∂μ - (∫ (x : α), f x ∂μ) ^ 2 = ∫ (a : α), f a ^ 2 ∂μ - (2 * ∫ (x : α), f x ∂μ) * ∫ (x : α), f x ∂μ + (∫ (x : α), f x ∂μ) ^ 2 -/ ring
  --> ⊢ Integrable (fun a => f a ^ 2) μ
  all_goals exact Bd.int (by fun_prop)
lemma Bd.av {f : α × β → ℝ} (h : Bd f) : Bd fun x => ∫ y, f (x,y) ∂ν :=
  ⟨h.1.stronglyMeasurable.integral_prod_right'.measurable,h.2.imp fun C c x => by simpa using norm_integral_le_of_norm_le_const (μ:=ν) (f := fun y => f (x,y)) (.of_forall fun y => c _)⟩
lemma tens {f g k : α × β → ℝ} {E : ℝ} (hE : 0 ≤ E) (hf : Bd f) (hg : Bd g) (hk : Bd k)
    (h1 : ∀ y, E*vr μ (fun x => f (x,y)) ≤ ∫ x, g (x,y) ∂μ) (h2 : ∀ x, E*vr ν (fun y => f (x,y)) ≤ ∫ y, k (x,y) ∂ν) : E*vr (μ.prod ν) f ≤ ∫ p, g p+k p ∂μ.prod ν := by
  have a := hf.av (ν:=ν)
  --> a : Bd fun x => ∫ (y : β), f (x, y) ∂ν
  have b : Bd fun y => ∫ x, f (x,y) ∂μ := (hf.cp Prod.swap).av
  have c := hf.sub (b.cp Prod.snd)
  --> c : Bd fun x => f x - ∫ (x_1 : α), f (x_1, x.2) ∂μ
  have A : E*∫ p, (f p-∫ x, f (x,p.2) ∂μ)^2 ∂μ.prod ν ≤ ∫ p, g p ∂μ.prod ν := by
    rw [integral_prod_symm _ c.sq.int,integral_prod_symm _ hg.int,← integral_const_mul]
    --> ⊢ ∫ (a : β), E * ∫ (x : α), (f (x, a) - ∫ (x_1 : α), f (x_1, (x, a).2) ∂μ) ^ 2 ∂μ ∂ν ≤ ∫ (y : β), ∫ (x : α), g (x, y) ∂μ ∂ν
    exact integral_mono (c.sq.int.integral_prod_right.const_mul _) hg.int.integral_prod_right fun y => by simpa only [vre (hf.cp (·,y))] using h1 y
  have B := integral_mono (μ:=μ) ((hf.sq.av.sub a.sq).int.const_mul E) hk.av.int h2
  --> B : ∫ (x : α), E * (∫ (y : β), f (x, y) ^ 2 ∂ν - (∫ (y : β), f (x, y) ∂ν) ^ 2) ∂μ ≤ ∫ (x : α), ∫ (y : β), k (x, y) ∂ν ∂μ
  rw [integral_const_mul,integral_sub hf.sq.av.int a.sq.int,← integral_prod _ hk.int,← integral_prod _ hf.sq.int] at B
  --> B : E * (∫ (z : α × β), f z ^ 2 ∂μ.prod ν - ∫ (a : α), (∫ (y : β), f (a, y) ∂ν) ^ 2 ∂μ) ≤ ∫ (z : α × β), k z ∂μ.prod ν
  have C : vr μ (fun x => ∫ y, f (x,y) ∂ν) ≤ ∫ p, (f p-∫ x, f (x,p.2) ∂μ)^2 ∂μ.prod ν := by
    rw [vre a,integral_prod _ c.sq.int]
    --> ⊢ ∫ (x : α), (∫ (y : β), f (x, y) ∂ν - ∫ (y : α), ∫ (y_1 : β), f (y, y_1) ∂ν ∂μ) ^ 2 ∂μ ≤ ∫ (x : α), ∫ (y : β), (f (x, y) - ∫ (x_1 : α), f (x_1, (x, y).2) ∂μ) ^ 2 ∂ν ∂μ
    refine integral_mono (a.sub (.const _)).sq.int c.sq.av.int fun x => ?_
    --> x : α
    --> ⊢ (∫ (y : β), f (x, y) ∂ν - ∫ (y : α), ∫ (y_1 : β), f (y, y_1) ∂ν ∂μ) ^ 2 ≤ ∫ (y : β), (f (x, y) - ∫ (x_1 : α), f (x_1, (x, y).2) ∂μ) ^ 2 ∂ν
    have := (vre (μ:=ν) (c.cp (x,·))).ge.trans' (integral_nonneg fun _ => sq_nonneg _)
    --> this : 0 ≤ vr ν fun x_1 => f (x, x_1) - ∫ (x_2 : α), f (x_2, (x, x_1).2) ∂μ
    simp only [vr] at this ⊢
    --> this : 0 ≤ ∫ (x_1 : β), (f (x, x_1) - ∫ (x : α), f (x, x_1) ∂μ) ^ 2 ∂ν - (∫ (x_1 : β), f (x, x_1) - ∫ (x : α), f (x, x_1) ∂μ ∂ν) ^ 2
    --> ⊢ … ≤ ∫ (y : β), (f (x, y) - ∫ (x : α), f (x, y) ∂μ) ^ 2 ∂ν
    rw [integral_sub (hf.cp (x,·)).int b.int,← integral_prod_symm _ hf.int,integral_prod _ hf.int] at this; /-> this : 0 ≤ … - (∫ (a : β), f (x, a) ∂ν - ∫ (x : α), ∫ (y : β), f (x, y) ∂ν ∂μ) ^ 2 -/ linarith
  rw [vr,← integral_prod _ hf.int] at C
  --> C : ∫ (x : α), (∫ (y : β), f (x, y) ∂ν) ^ 2 ∂μ - (∫ (z : α × β), f z ∂μ.prod ν) ^ 2 ≤ …
  rw [integral_add hg.int hk.int,vr]; /-> ⊢ E * (∫ (x : α × β), f x ^ 2 ∂μ.prod ν - (∫ (x : α × β), f x ∂μ.prod ν) ^ 2) ≤ ∫ (a : α × β), g a ∂μ.prod ν + ∫ (a : α × β), k a ∂μ.prod ν -/ nlinarith
end
def un (a b : ℝ) : Measure ℝ := (ENNReal.ofReal (b-a))⁻¹ • volume.restrict (Set.Ico a b)
lemma unp {a b} (h : a < b) : IsProbabilityMeasure (un a b) := ⟨by simp [un]; /-> ⊢ (ENNReal.ofReal (b - a))⁻¹ * ENNReal.ofReal (b - a) = 1 -/ exact ENNReal.inv_mul_cancel (by simpa) (by simp)⟩
lemma uni {a b} (h : a < b) (f : ℝ → ℝ) : ∫ x, f x ∂un a b = (b-a)⁻¹*∫ x in a..b, f x := by
  simp [un,h.le,integral_Ico_eq_integral_Ioc,intervalIntegral.integral_of_le h.le]
def t3 (p : ℝ × ℝ × ℝ) : Space := !₂[p.1,p.2.1,p.2.2]
@[fun_prop] lemma t3c : Continuous t3 := by unfold t3; fun_prop
lemma t3i (f : Space → ℝ) : ∫ x, f x = ∫ p, f (t3 p) := …  -- left out, as it's proved elsewhere
lemma poin {l h : Space} (o : ∀ k, l k < h k) {E : ℝ} (hE : 0 < E) (e : ∀ k, (h k-l k)^2*E ≤ 9.8596) {u} (s : Sm1 u) :
    E*(ip (bo3 l h) (fun x => u x^2)-ip (bo3 l h) u^2/∏ k, (h k-l k)) ≤ ip (bo3 l h) fun x => ∑ k, D k u x*D k u x := by
  have := fun k => unp (o k)
  --> this : ∀ (k : Fin 3), IsProbabilityMeasure (un (l.ofLp k) (h.ofLp k))
  have p (k) := sub_pos.2 (o k)
  --> p : ∀ (k : Fin 3), 0 < h.ofLp k - l.ofLp k
  have W (k) (γ : ℝ → Space) (g : ∀ t, γ t = γ 0+t • EuclideanSpace.single k 1) : E*vr (un (l k) (h k)) (fun t => u (γ t)) ≤ ∫ t, D k u (γ t)^2 ∂un (l k) (h k) := by
    have d (t) : HasDerivAt γ (EuclideanSpace.single k 1) t := by
      rw [funext g]; /-> ⊢ HasDerivAt (fun x => γ 0 + x • EuclideanSpace.single k 1) (EuclideanSpace.single k 1) t -/ simpa using ((hasDerivAt_id' t).smul_const (EuclideanSpace.single k (1:ℝ))).const_add (γ 0)
    have := wirt (f := fun t => u (γ t)) (f' := fun t => D k u (γ t)) (o k) hE (e k) (fun t => (s.df _).hasFDerivAt.comp_hasDerivAt t (d t)) (((s.c.continuous_fderiv (by simp)).clm_apply continuous_const).comp (continuous_iff_continuousAt.2 fun t => (d t).continuousAt))
    --> this : E * ((∫ (x : ℝ) in l.ofLp k..h.ofLp k, u (γ x) ^ 2) - (∫ (x : ℝ) in l.ofLp k..h.ofLp k, u (γ x)) ^ 2 / (h.ofLp k - l.ofLp k)) ≤ ∫ (x : ℝ) in l.ofLp k..h.ofLp k, D k u (γ x) ^ 2
    simp only [vr,uni (o k)]
    --> ⊢ E * (((h.ofLp k - l.ofLp k)⁻¹ * ∫ (x : ℝ) in l.ofLp k..h.ofLp k, u (γ x) ^ 2) - ((h.ofLp k - l.ofLp k)⁻¹ * ∫ (x : ℝ) in l.ofLp k..h.ofLp k, u (γ x)) ^ 2) ≤ (h.ofLp k - l.ofLp k)⁻¹ * ∫ (t : ℝ) in l.ofLp k..h.ofLp k, D k u (γ t) ^ 2
    refine le_trans (le_of_eq ?_) (mul_le_mul_of_nonneg_left this (inv_pos.2 (p k)).le); generalize h k-l k = z; /-> z : ℝ  ⊢ E * ((z⁻¹ * …) - (z⁻¹ * …) ^ 2) = z⁻¹ * (E * ((∫ (x : ℝ) in l.ofLp k..h.ofLp k, u (γ x) ^ 2) - (∫ (x : ℝ) in l.ofLp k..h.ofLp k, u (γ x)) ^ 2 / z)) -/ ring
  have b := s.n.bd.cp t3
  --> b : Bd fun x => u (t3 x)
  have d (k) := (s.d k).bd.sq.cp t3
  --> d : ∀ (k : Fin 3), Bd fun x => D k u (t3 x) ^ 2
  have T := tens hE.le b (d 0) ((d 1).add (d 2)) (fun y => W 0 (fun t => t3 (t,y)) fun t => by ext k; fin_cases k <;> simp [t3]) fun x =>
    tens hE.le (b.cp (x,·)) ((d 1).cp (x,·)) ((d 2).cp (x,·)) (fun y => W 1 (fun t => t3 (x,t,y)) fun t => by ext k; fin_cases k <;> simp [t3]) (fun y => W 2 (fun t => t3 (x,y,t)) fun t => by ext k; /-> x y t : ℝ;  k : Fin 3  ⊢ (t3 (x, y, t)).ofLp k = (t3 (x, y, 0) + t • EuclideanSpace.single 2 1).ofLp k -/ fin_cases k <;> simp [t3])
  --> T : (E * vr ((un (l.ofLp 0) (h.ofLp 0)).prod ((un (l.ofLp 1) (h.ofLp 1)).prod (un (l.ofLp 2) (h.ofLp 2)))) fun x => u (t3 x)) ≤ ∫ (p : ℝ × ℝ × ℝ), D 0 u (t3 p) ^ 2 + (D 1 u (t3 p) ^ 2 + D 2 u (t3 p) ^ 2) ∂(un (l.ofLp 0) (h.ofLp 0)).prod ((un (l.ofLp 1) (h.ofLp 1)).prod (un (l.ofLp 2) (h.ofLp 2)))
  have I (f : Space → ℝ) : ip (bo3 l h) f = (∏ k, (h k-l k))*∫ p, f (t3 p) ∂(un (l 0) (h 0)).prod ((un (l 1) (h 1)).prod (un (l 2) (h 2))) := by
    simp only [un,Measure.prod_smul_left,Measure.prod_smul_right,Measure.prod_restrict,integral_smul_measure,ENNReal.toReal_inv,ENNReal.toReal_ofReal (p _).le,smul_eq_mul,Fin.prod_univ_three]
    --> ⊢ ip (bo3 l h) f = (h.ofLp 0 - l.ofLp 0) * (h.ofLp 1 - l.ofLp 1) * (h.ofLp 2 - l.ofLp 2) * ((h.ofLp 2 - l.ofLp 2)⁻¹ * ((h.ofLp 1 - l.ofLp 1)⁻¹ * ((h.ofLp 0 - l.ofLp 0)⁻¹ * ∫ (p : ℝ × ℝ × ℝ) in Set.Ico (l.ofLp 0) (h.ofLp 0) ×ˢ Set.Ico (l.ofLp 1) (h.ofLp 1) ×ˢ Set.Ico (l.ofLp 2) (h.ofLp 2), f (t3 p) ∂volume.prod (volume.prod volume))))
    have := p 0; have := p 1; have := p 2
    --> this✝¹ : 0 < h.ofLp 0 - l.ofLp 0;  this✝ : 0 < h.ofLp 1 - l.ofLp 1;  this : 0 < h.ofLp 2 - l.ofLp 2
    field_simp
    --> ⊢ ip (bo3 l h) f = …
    rw [ip,t3i,← integral_indicator (measurableSet_Ico.prod (measurableSet_Ico.prod measurableSet_Ico))]; congr 1; ext p
    --> p : ℝ × ℝ × ℝ
    --> ⊢ bo3 l h (t3 p) * f (t3 p) = (Set.Ico (l.ofLp 0) (h.ofLp 0) ×ˢ …).indicator (fun p => f (t3 p)) p
    simp [boxe,Set.indicator,Fin.forall_fin_succ,t3]
  have v : 0 < ∏ k, (h k-l k) := prod_pos fun k _ => p k
  simp only [I,Fin.sum_univ_three,← pow_two,add_assoc]
  refine le_trans (le_of_eq ?_) (mul_le_mul_of_nonneg_left T v.le); rw [vr]; field_simp
-- Fourier
open FourierTransform in
def FT (f : Space → ℝ) : Space → ℂ := 𝓕 fun x => (f x:ℂ)
section
open FourierTransform
variable {f g : Space → ℝ}
lemma ml2 (i : Integrable f) (b : Bd f) : MemLp (fun x => (f x:ℂ)) 2 :=
  ((memLp_two_iff_integrable_sq i.1).2 (by simpa [pow_two] using i.bdd_mul i.1 (.of_forall b.2.choose_spec))).ofReal
lemma ftae {f : Space → ℂ} (i : Integrable f) (m : MemLp f 2) : ∀ᵐ x, (𝓕 (m.toLp f) : Lp ℂ 2 volume) x = 𝓕 f x := by
  refine ae_eq_of_integral_contDiff_smul_eq ((Lp.memLp _).locallyIntegrable (by simp)) (VectorFourier.fourierIntegral_continuous (L := innerₗ Space) continuous_fourierChar continuous_inner i).locallyIntegrable fun g c s => ?_
  --> g : Space → ℝ;  c : ContDiff ℝ (↑⊤) g;  s : HasCompactSupport g
  --> ⊢ ∫ (x : Space), g x • ↑↑(𝓕 (MemLp.toLp f m)) x = ∫ (x : Space), g x • 𝓕 f x
  let φ : SchwartzMap Space ℂ := (s.comp_left Complex.ofReal_zero).toSchwartzMap (Complex.ofRealCLM.contDiff.comp c)
  have h := congrArg (fun T => T φ) (Lp.fourier_toTemperedDistribution_eq (m.toLp f))
  --> h : (𝓕 (Lp.toTemperedDistribution (MemLp.toLp f m))) φ = (Lp.toTemperedDistribution (𝓕 (MemLp.toLp f m))) φ
  simp only [TemperedDistribution.fourier_apply,Lp.toTemperedDistribution_apply] at h
  --> h : ∫ (x : Space), (𝓕 φ) x • ↑↑(MemLp.toLp f m) x = ∫ (x : Space), φ x • ↑↑(𝓕 (MemLp.toLp f m)) x
  have k := VectorFourier.integral_fourierIntegral_smul_eq_flip (L := innerₗ Space) (μ := volume) continuous_fourierChar continuous_inner φ.integrable i
  --> k : ∫ (ξ : Space), VectorFourier.fourierIntegral 𝐞 volume (innerₗ Space) (⇑φ) ξ • f ξ ∂volume = ∫ (x : Space), φ x • VectorFourier.fourierIntegral 𝐞 volume (innerₗ Space).flip f x
  rw [flip_innerₗ] at k
  --> k : … = ∫ (x : Space), φ x • VectorFourier.fourierIntegral 𝐞 volume (innerₗ Space) f x
  simp only [← Complex.coe_smul]
  --> ⊢ ∫ (x : Space), ↑(g x) • ↑↑(𝓕 (MemLp.toLp f m)) x = ∫ (x : Space), ↑(g x) • 𝓕 f x
  refine h.symm.trans (Eq.trans (integral_congr_ae ?_) k)
  --> ⊢ (fun x => (𝓕 φ) x • ↑↑(MemLp.toLp f m) x) =ᵐ[volume] fun a => VectorFourier.fourierIntegral 𝐞 volume (innerₗ Space) (⇑φ) a • f a
  filter_upwards [m.coeFn_toLp] with x hx
  --> x : Space;  hx : ↑↑(MemLp.toLp f m) x = f x
  --> ⊢ (𝓕 φ) x • ↑↑(MemLp.toLp f m) x = VectorFourier.fourierIntegral 𝐞 volume (innerₗ Space) (⇑φ) x • f x
  rw [hx]; /-> ⊢ (𝓕 φ) x • f x = VectorFourier.fourierIntegral 𝐞 volume (innerₗ Space) (⇑φ) x • f x -/ rfl
lemma pars (i : Integrable f) (b : Bd f) (j : Integrable g) (c : Bd g) : HI (fun p => (FT f p).re*(FT g p).re+(FT f p).im*(FT g p).im) (ip f g) := by
  have m := ml2 i b; have n := ml2 j c
  --> m : MemLp (fun x => ↑(f x)) 2 volume;  n : MemLp (fun x => ↑(g x)) 2 volume
  have h := congrArg RCLike.re (Lp.inner_fourier_eq (m.toLp _) (n.toLp _))
  --> h : RCLike.re (inner ℂ (𝓕 (MemLp.toLp (fun x => ↑(f x)) m)) (𝓕 (MemLp.toLp (fun x => ↑(g x)) n))) = RCLike.re (inner ℂ (MemLp.toLp (fun x => ↑(f x)) m) (MemLp.toLp (fun x => ↑(g x)) n))
  rw [L2.inner_def,L2.inner_def,← integral_re (L2.integrable_inner _ _),← integral_re (L2.integrable_inner _ _)] at h
  --> h : ∫ (x : Space), RCLike.re (inner ℂ (↑↑… x) (↑↑… x)) = ∫ (x : Space), RCLike.re (inner ℂ (↑↑(MemLp.toLp (fun x => ↑(f x)) m) x) (↑↑(MemLp.toLp (fun x => ↑(g x)) n) x))
  have e : (fun p => RCLike.re (inner ℂ ((𝓕 (m.toLp _) : Lp ℂ 2 volume) p) ((𝓕 (n.toLp _) : Lp ℂ 2 volume) p))) =ᵐ[volume] fun p => (FT f p).re*(FT g p).re+(FT f p).im*(FT g p).im := by
    filter_upwards [ftae (f := fun x => (f x:ℂ)) i.ofReal m,ftae (f := fun x => (g x:ℂ)) j.ofReal n] with x a b
    --> x : Space;  a : ↑↑(𝓕 (MemLp.toLp (fun x => ↑(f x)) m)) x = 𝓕 (fun x => ↑(f x)) x
    --> b : ↑↑(𝓕 (MemLp.toLp (fun x => ↑(g x)) n)) x = 𝓕 (fun x => ↑(g x)) x
    --> ⊢ RCLike.re (inner ℂ (… x) (… x)) = (FT f x).re * (FT g x).re + (FT f x).im * (FT g x).im
    rw [a,b]; simp [FT]; /-> ⊢ (𝓕 (fun x => ↑(g x)) x).re * (𝓕 (fun x => ↑(f x)) x).re + (𝓕 (fun x => ↑(g x)) x).im * (𝓕 (fun x => ↑(f x)) x).im = (𝓕 (fun x => ↑(f x)) x).re * (𝓕 (fun x => ↑(g x)) x).re + (𝓕 (fun x => ↑(f x)) x).im * (𝓕 (fun x => ↑(g x)) x).im -/ ring
  --> e : (fun p => RCLike.re (inner ℂ (↑↑(𝓕 (MemLp.toLp (fun x => ↑(f x)) m)) p) (↑↑(𝓕 (MemLp.toLp (fun x => ↑(g x)) n)) p))) =ᵐ[volume] fun p => (FT f p).re * (FT g p).re + (FT f p).im * (FT g p).im
  refine ⟨(L2.integrable_inner _ _).re.congr e,((integral_congr_ae e).symm.trans h).trans (integral_congr_ae ?_)⟩
  --> ⊢ (fun x => RCLike.re (inner ℂ (↑↑(MemLp.toLp (fun x => ↑(f x)) m) x) (↑↑(MemLp.toLp (fun x => ↑(g x)) n) x))) =ᵐ[volume] fun x => f x * g x
  filter_upwards [m.coeFn_toLp,n.coeFn_toLp] with x a b
  --> x : Space;  a : ↑↑(MemLp.toLp (fun x => ↑(f x)) m) x = ↑(f x)
  --> b : ↑↑(MemLp.toLp (fun x => ↑(g x)) n) x = ↑(g x)
  --> ⊢ RCLike.re (inner ℂ (↑↑(MemLp.toLp (fun x => ↑(f x)) m) x) (↑↑(MemLp.toLp (fun x => ↑(g x)) n) x)) = f x * g x
  rw [a,b]; simp; /-> ⊢ g x * f x = f x * g x -/ ring
lemma FTD (s : Sm1 f) (k p) : FT (D k f) p = (2*π*p k:ℝ)*Complex.I*FT f p := by
  have d (x) : HasFDerivAt (fun x => (f x:ℂ)) (Complex.ofRealCLM.comp (fderiv ℝ f x)) x := Complex.ofRealCLM.hasFDerivAt.comp x (s.df x).hasFDerivAt
  have I : Integrable (fderiv ℝ fun x => (f x:ℂ)) := by
    refine (integrable_finset_sum univ fun k _ => (s.d k).int.smul_const (Complex.ofRealCLM.comp (EuclideanSpace.proj k : Space →L[ℝ] ℝ))).congr (.of_forall fun x => ?_)
    --> x : Space
    --> ⊢ (fun a => ∑ i, D i f a • Complex.ofRealCLM ∘SL EuclideanSpace.proj i) x = fderiv ℝ (fun x => ↑(f x)) x
    rw [(d x).fderiv]; apply ContinuousLinearMap.coe_injective; apply (EuclideanSpace.basisFun (Fin 3) ℝ).toBasis.ext; intro k
    --> ⊢ ↑(… x) ((EuclideanSpace.basisFun (Fin 3) ℝ).toBasis k) = ↑(Complex.ofRealCLM ∘SL fderiv ℝ f x) ((EuclideanSpace.basisFun (Fin 3) ℝ).toBasis k)
    fin_cases k <;> simp [D,Fin.sum_univ_three]
  have h := congrArg (fun T => T p (EuclideanSpace.single k 1)) (fourier_fderiv (f := fun x => (f x:ℂ)) s.n.int.ofReal (fun x => (d x).differentiableAt) I)
  --> h : (𝓕 (fderiv ℝ fun x => ↑(f x)) p) (EuclideanSpace.single k 1) = (VectorFourier.fourierSMulRight (-innerSL ℝ) (𝓕 fun x => ↑(f x)) p) (EuclideanSpace.single k 1)
  simp only [Real.fourier_continuousLinearMap_apply I,(d _).fderiv] at h
  --> h : 𝓕 (fun x => (Complex.ofRealCLM ∘SL fderiv ℝ f x) (EuclideanSpace.single k 1)) p = …
  refine h.trans ?_
  --> ⊢ (VectorFourier.fourierSMulRight (-innerSL ℝ) (𝓕 fun x => ↑(f x)) p) (EuclideanSpace.single k 1) = …
  have e : innerSL ℝ p (EuclideanSpace.single k 1) = p k := by simp [EuclideanSpace.inner_single_right]
  simp [FT]; erw [e]; /-> ⊢ 2 * ↑π * Complex.I * (↑(p.ofLp k) * 𝓕 (fun x => ↑(f x)) p) = 2 * ↑π * ↑(p.ofLp k) * Complex.I * 𝓕 (fun x => ↑(f x)) p -/ ring
lemma heat (n : Nc f) {b} (h : 0 < b) : HI (fun p => p32 (π/b)*exp (-(1/(4*b))*(2*π*‖p‖)^2)*((FT f p).re^2+(FT f p).im^2)) (∫ x, f x*∫ y, f y*G b x y) := by
  have m := n.1
  --> m : Measurable f
  have e (x y) : G b x y = G b 0 (x-y) := by simp [G,norm_sub_rev]
  have I : Integrable fun x => ∫ y, f y*G b x y := by
    convert n.int.integrable_convolution (ContinuousLinearMap.mul ℝ ℝ) (Gn h 0).int using 1
    --> ⊢ … = MeasureTheory.convolution f (G b 0) (ContinuousLinearMap.mul ℝ ℝ) volume
    ext x; /-> x : Space  ⊢ ∫ (y : Space), f y * G b x y = MeasureTheory.convolution f (G b 0) (ContinuousLinearMap.mul ℝ ℝ) volume x -/ simp [MeasureTheory.convolution,e x]
  have B : Bd fun x => ∫ y, f y*G b x y := ⟨(StronglyMeasurable.integral_prod_right' (f := fun p : Space × Space => f p.2*G b p.1 p.2) (Measurable.stronglyMeasurable (by unfold G; fun_prop))).measurable,_,fun x => norm_integral_le_of_norm_le (f := fun y => f y*G b x y) n.int.norm (.of_forall fun y => by rw [norm_mul,norm_of_nonneg (G0 ..).le]; /-> x y : Space  ⊢ ‖f y‖ * G b x y ≤ ‖f y‖ -/ exact mul_le_of_le_one_right (norm_nonneg _) (G1 h.le ..))⟩
  refine (pars n.int n.bd I B).c (fun p => ?_) rfl
  --> p : Space
  --> ⊢ … = (FT f p).re * (FT (fun x => ∫ (y : Space), f y * G b x y) p).re + (FT f p).im * (FT (fun x => ∫ (y : Space), f y * G b x y) p).im
  have : FT (fun x => ∫ y, f y*G b x y) p = FT f p*(p32 (π/b)*exp (-(1/(4*b))*(2*π*‖p‖)^2):ℝ) := by
    refine Eq.trans ?_ ((Real.fourier_mul_convolution_eq (f₁ := fun x => (f x:ℂ)) (f₂ := fun x => (G b 0 x:ℂ)) n.int.ofReal (Gn h 0).int.ofReal p).trans ?_)
    --> ⊢ … = 𝓕 (MeasureTheory.convolution (fun x => ↑(f x)) (fun x => ↑(G b 0 x)) (ContinuousLinearMap.mul ℂ ℂ) volume) p
    · refine congrArg (fun f : Space → ℂ => 𝓕 f p) (funext fun x => ?_); /-> x : Space  ⊢ ↑(… x) = MeasureTheory.convolution (fun x => ↑(f x)) (fun x => ↑(G b 0 x)) (ContinuousLinearMap.mul ℂ ℂ) volume x -/ simp [MeasureTheory.convolution,e x,← integral_complex_ofReal]
    --> ⊢ 𝓕 (fun x => ↑(f x)) p * 𝓕 (fun x => ↑(G b 0 x)) p = …
    · congr 1
      --> ⊢ 𝓕 (fun x => ↑(G b 0 x)) p = ↑(p32 (π / b) * rexp (-(1 / (4 * b)) * (2 * π * ‖p‖) ^ 2))
      have q : p32 (π/b) = (π/b)^(3/2:ℝ) := by rw [p32,sqrt_eq_rpow,← rpow_one_add' (by positivity)] <;> norm_num
      simp only [G,sub_zero]; rw [q,Complex.ofReal_mul,Complex.ofReal_cpow (by positivity)]; push_cast
      --> ⊢ 𝓕 (fun x => Complex.exp (-↑b * ↑‖x‖ ^ 2)) p = (↑π / ↑b) ^ (3 / 2) * Complex.exp (-(1 / (4 * ↑b)) * (2 * ↑π * ↑‖p‖) ^ 2)
      rw [fourier_gaussian_innerProductSpace (by simpa)]; congr 2
      --> ⊢ ↑(Module.finrank ℝ Space) / 2 = 3 / 2
      · simp
      --> ⊢ -↑π ^ 2 * ↑‖p‖ ^ 2 / ↑b = -(1 / (4 * ↑b)) * (2 * ↑π * ↑‖p‖) ^ 2
      · ring
  rw [this,Complex.re_mul_ofReal,Complex.im_mul_ofReal]; /-> ⊢ … = (FT f p).re * ((FT f p).re * (p32 (π / b) * rexp (-(1 / (4 * b)) * (2 * π * ‖p‖) ^ 2))) + (FT f p).im * ((FT f p).im * (p32 (π / b) * rexp (-(1 / (4 * b)) * (2 * π * ‖p‖) ^ 2))) -/ ring
lemma green (n : Nc f) (s : Sm1 g) {a κ δ : ℝ} (ha : 0 < a) (hk : 0 < κ) (T) (c b : ℕ → ℝ) (hb : ∀ t, 0 < b t)
    (h : ∀ r, 0 ≤ r → 1 ≤ (a*r^2+κ)*(δ+∑ t ∈ range T, c t*p32 (π/b t)*exp (-(1/(4*b t))*r^2))) :
    2*ip f g ≤ a*KK g g+κ*ip g g+(δ*ip f f+∑ t ∈ range T, c t*∫ x, f x*∫ y, f y*G (b t) x y) := by
  have P {f g : Space → ℝ} (n : Nc f) (m : Nc g) := pars n.int n.bd m.int m.bd
  --> P : ∀ {f g : Space → ℝ}, Nc f → Nc g → HI (fun p => (FT f p).re * (FT g p).re + (FT f p).im * (FT g p).im) (ip f g)
  refine ((P n s.n).cm 2).le ((((HI.sum univ fun k => P (s.d k) (s.d k)).cm a).add ((P s.n s.n).cm κ)).add (((P n n).cm δ).add (HI.sum _ fun t => (heat n (hb t)).cm (c t)))) fun p => ?_
  --> p : Space
  --> ⊢ 2 * ((FT f p).re * (FT g p).re + (FT f p).im * (FT g p).im) ≤ a * ∑ i, ((FT (D i g) p).re * (FT (D i g) p).re + (FT (D i g) p).im * (FT (D i g) p).im) + κ * ((FT g p).re * (FT g p).re + (FT g p).im * (FT g p).im) + (δ * ((FT f p).re * (FT f p).re + (FT f p).im * (FT f p).im) + ∑ i ∈ range T, c i * (p32 (π / b i) * rexp (-(1 / (4 * b i)) * (2 * π * ‖p‖) ^ 2) * ((FT f p).re ^ 2 + (FT f p).im ^ 2)))
  have H := h (2*π*‖p‖) (by positivity)
  --> H : 1 ≤ (a * (2 * π * ‖p‖) ^ 2 + κ) * (δ + ∑ t ∈ range T, c t * p32 (π / b t) * rexp (-(1 / (4 * b t)) * (2 * π * ‖p‖) ^ 2))
  have q {A S : ℝ} (p : 0 < A) (h : 1 ≤ A*S) (x y : ℝ) : 2*x*y ≤ A*y^2+S*x^2 := le_of_mul_le_mul_left (by nlinarith [sq_nonneg (A*y-x),sq_nonneg x]) p
  have h1 := add_le_add (q (by positivity) H (FT f p).re (FT g p).re) (q (by positivity) H (FT f p).im (FT g p).im)
  --> h1 : 2 * (FT f p).re * (FT g p).re + 2 * (FT f p).im * (FT g p).im ≤ (a * (2 * π * ‖p‖) ^ 2 + κ) * (FT g p).re ^ 2 + (δ + ∑ t ∈ range T, c t * p32 (π / b t) * rexp (-(1 / (4 * b t)) * (2 * π * ‖p‖) ^ 2)) * (FT f p).re ^ 2 + ((a * (2 * π * ‖p‖) ^ 2 + κ) * (FT g p).im ^ 2 + (δ + ∑ t ∈ range T, c t * p32 (π / b t) * rexp (-(1 / (4 * b t)) * (2 * π * ‖p‖) ^ 2)) * (FT f p).im ^ 2)
  simp only [← mul_assoc,← sum_mul,FTD s] at h1 ⊢
  --> ⊢ … ≤ a * ∑ x, ((↑(2 * π * p.ofLp x) * Complex.I * FT g p).re * (↑(2 * π * p.ofLp x) * Complex.I * FT g p).re + (↑(2 * π * p.ofLp x) * Complex.I * FT g p).im * (↑(2 * π * p.ofLp x) * Complex.I * FT g p).im) + … + (… + (∑ i ∈ range T, c i * p32 (π / b i) * …) * ((FT f p).re ^ 2 + (FT f p).im ^ 2))
  generalize (∑ t ∈ range T, _ : ℝ) = S at h1 ⊢
  --> S : ℝ;  h1 : … ≤ … + (δ + S) * (FT f p).re ^ 2 + (… + (δ + S) * (FT f p).im ^ 2)
  --> ⊢ … ≤ … + (… + S * ((FT f p).re ^ 2 + (FT f p).im ^ 2))
  simp [Fin.sum_univ_three,mul_pow,n3] at h1 ⊢; /-> h1 : … ≤ (a * (2 ^ 2 * π ^ 2 * (p.ofLp 0 ^ 2 + p.ofLp 1 ^ 2 + p.ofLp 2 ^ 2)) + κ) * (FT g p).re ^ 2 + (δ + S) * (FT f p).re ^ 2 + ((a * (2 ^ 2 * π ^ 2 * (p.ofLp 0 ^ 2 + p.ofLp 1 ^ 2 + p.ofLp 2 ^ 2)) + κ) * (FT g p).im ^ 2 + (δ + S) * (FT f p).im ^ 2)  ⊢ (long) -/ linarith
end
open Function
section
variable {n : ℕ} {F H : Cf (n+1) → ℝ} {f g h k : Space → ℝ}
def ins (i : Fin (n+1)) : Space × Cf n ≃ᵐ Cf (n+1) := (MeasurableEquiv.piFinSuccAbove (fun _ => Space) i).symm
lemma insm (i : Fin (n+1)) : MeasurePreserving (ins i) (volume.prod volume) volume := (volume_preserving_piFinSuccAbove (fun _ => Space) i).symm
lemma insa (i : Fin (n+1)) (p) : ins i p = i.insertNth p.1 p.2 := rfl
lemma insi (i : Fin (n+1)) : Integrable F ↔ Integrable (fun p => F (ins i p)) (volume.prod volume) := ((insm i).integrable_comp_emb (ins i).measurableEmbedding).symm
def rho (x : Space) : ℝ := (∫ y : Space, Env.e y)⁻¹*Env.e x
lemma rho0 (x) : 0 ≤ rho x := mul_nonneg (inv_nonneg.2 (integral_nonneg fun _ => (Env.p _).le)) (Env.p _).le
lemma rho1 : HI rho 1 := (Nc.env.hi.cm _).c (fun _ => rfl) (inv_mul_cancel₀ (integral_exp_pos (Env.i (α:=Space))).ne').symm
lemma HI.res {a} (h : HI F a) (i) : HI (fun X : Cf (n+1) => rho (X i)*∫ y, F (update X i y)) a := by
  have I := (insi i).1 h.i
  --> I : Integrable (fun p => F ((ins i) p)) (volume.prod volume)
  refine ⟨(insi i).2 (by simpa [insa] using rho1.i.mul_prod I.integral_prod_right),?_⟩
  --> ⊢ ∫ (x : Cf (n + 1)), rho (x i) * ∫ (y : Space), F (update x i y) = a
  rw [← h.e,← (insm i).integral_comp',← (insm i).integral_comp',integral_prod_symm _ I]
  --> ⊢ ∫ (x : Space × Cf n), rho ((ins i) x i) * ∫ (y : Space), F (update ((ins i) x) i y) ∂volume.prod volume = ∫ (y : Cf n) (x : Space), F ((ins i) (x, y))
  simpa [insa,rho1.e] using integral_prod_mul (μ:=volume) (ν:=volume) rho (fun r => ∫ y, F (ins i (y,r)))
lemma HI.two {a} (h : HI F a) {i j} (ne : i ≠ j) (k : Space → Space → ℝ) (H : Cf (n+1) → ℝ) (e : ∀ X y z, F (update (update X i y) j z) = k y z*H X) {c} (hc : ∫ y, ∫ z, k y z = c) :
    HI (fun X : Cf (n+1) => c*(rho (X i)*rho (X j)*H X)) a :=
  ((h.res j).res i).c (fun X => by simp only [e,update_of_ne ne.symm,integral_const_mul,integral_mul_const,hc]; ring) rfl
lemma envu (X : Cf (n+1)) (i y) : Env.e (update X i y) = Env.e y*∏ j, Env.e (X (i.succAbove j)) := by simp [envn,Fin.prod_univ_succAbove _ i]
lemma Nc.sl (h : Nc F) (X i) : Nc fun y => F (update X i y) := by
  obtain ⟨m,C,c,h⟩ := h
  --> m : Measurable F;  C : ℝ;  c : 0 ≤ C;  h : ∀ (x : Cf (n + 1)), |F x| ≤ C * Env.e x
  refine ⟨by fun_prop,C,c,fun y => (h _).trans ?_⟩
  --> y : Space  ⊢ C * Env.e (update X i y) ≤ C * Env.e y
  rw [envu]; gcongr; /-> ⊢ Env.e y * ∏ j, Env.e (X (i.succAbove j)) ≤ Env.e y -/ exact mul_le_of_le_one_right (Env.p _).le (Env.l (X ∘ i.succAbove))
lemma Nc.cl (h : Nc F) (i) (c : Cf (n+1) → Space) (m : Measurable c) (e : ∀ X y, c (update X i y) = c X) : Integrable fun X => 1/‖X i-c X‖*F X := by
  have I : Integrable fun X : Cf (n+1) => 1/‖X i-c X‖*Env.e X := by
    have q (p) : 1/‖ins i p i-c (ins i p)‖*Env.e (ins i p) = 1/‖p.1-c (ins i (0,p.2))‖*Env.e p.1*Env.e p.2 := by
      rw [← e _ 0]; /-> ⊢ 1 / ‖(ins i) p i - c (update ((ins i) p) i 0)‖ * Env.e ((ins i) p) = … -/ simp [insa,envn,Fin.prod_univ_succAbove _ i,mul_assoc]
    rw [insi i]; simp only [q]
    --> ⊢ Integrable (fun p => 1 / ‖p.1 - c ((ins i) (0, p.2))‖ * Env.e p.1 * Env.e p.2) (volume.prod volume)
    have := Env.m (α := Cf n)
    --> this : Measurable Env.e
    refine (integrable_prod_iff' (Measurable.aestronglyMeasurable (by fun_prop))).2 ⟨.of_forall fun r => (Nc.env.pot (c (ins i (0,r)))).i.mul_const (Env.e r),?_⟩
    --> ⊢ Integrable (fun y => ∫ (x : Space), ‖1 / ‖(x, y).1 - c ((ins i) (0, (x, y).2))‖ * Env.e (x, y).1 * Env.e (x, y).2‖) volume
    simpa [_root_.pot,abs_of_pos (Env.p _),integral_mul_const] using ((Nc.env.pb.cp fun r : Cf n => c (ins i (0,r))).nc Nc.env).int
  obtain ⟨m,C,c,h⟩ := h
  --> m✝ : Measurable c✝;  e : ∀ (X : Fin (n + 1) → Space) (y : Space), c✝ (update X i y) = c✝ X
  --> I : Integrable (fun X => 1 / ‖X i - c✝ X‖ * Env.e X) volume;  m : Measurable F;  C : ℝ;  c : 0 ≤ C
  --> h : ∀ (x : Cf (n + 1)), |F x| ≤ C * Env.e x  ⊢ Integrable (fun X => 1 / ‖X i - c✝ X‖ * F X) volume
  refine (I.const_mul C).mono' (Measurable.aestronglyMeasurable (by fun_prop)) (.of_forall fun X => ?_)
  --> X : Cf (n + 1)  ⊢ ‖1 / ‖X i - c✝ X‖ * F X‖ ≤ C * (1 / ‖X i - c✝ X‖ * Env.e X)
  rw [norm_mul,norm_of_nonneg (by positivity),mul_left_comm]; gcongr; /-> ⊢ ‖F X‖ ≤ C * Env.e X -/ exact h X
lemma Nc.en (h : Nc F) (i) (A : Space) : Integrable fun X => 1/‖X i-A‖*F X := h.cl i (fun _ => A) (by fun_prop) (by simp)
lemma Nc.ee (h : Nc F) (i j) : Integrable fun X => 1/‖X i-X j‖*F X := by
  by_cases e : j = i
  --> e : j = i
  · simp [e]
  --> e : ¬j = i
  · exact h.cl i (· j) (by fun_prop) (by simp [e])
lemma Nc.pr {f : Fin n → Space → ℝ} (h : ∀ i, Nc (f i)) : Nc fun X : Cf n => ∏ i, f i (X i) := by
  choose m C c h using h
  --> m : ∀ (i : Fin n), Measurable (f i);  C : Fin n → ℝ;  c : ∀ (i : Fin n), 0 ≤ C i
  --> h : ∀ (i : Fin n) (x : Space), |f i x| ≤ C i * Env.e x
  exact ⟨by fun_prop,∏ i, C i,prod_nonneg fun i _ => c i,fun X => by rw [abs_prod,envn,← prod_mul_distrib]; gcongr; /-> X : Cf n;  x : Fin n;  a✝ : x ∈ univ  ⊢ |f x (X x)| ≤ C x * Env.e (X x) -/ apply h⟩
def O (i : Fin (n+1)) (f g : Space → ℝ) (F : Cf (n+1) → ℝ) (X : Cf (n+1)) : ℝ := f (X i)*∫ y, g y*F (update X i y)
lemma Nc.O (h : Nc F) (i) (a : Nc f) (b : Nc g) : Nc (O i f g F) := by
  obtain ⟨m,C,c,h⟩ := h; obtain ⟨mf,B,b0,a⟩ := a; have := b.1
  --> m : Measurable F;  C : ℝ;  c : 0 ≤ C;  h : ∀ (x : Cf (n + 1)), |F x| ≤ C * Env.e x;  mf : Measurable f
  --> B : ℝ;  b0 : 0 ≤ B;  a : ∀ (x : Space), |f x| ≤ B * Env.e x;  this : Measurable g
  refine ⟨Measurable.mul (by fun_prop) (StronglyMeasurable.integral_prod_right' (f := fun p : Cf (n+1) × Space => g p.2*F (update p.1 i p.2)) (Measurable.stronglyMeasurable (by fun_prop))).measurable,B*C*∫ y, |g y|,by positivity,fun X => ?_⟩
  --> X : Cf (n + 1)  ⊢ |_root_.O i f g F X| ≤ (B * C * ∫ (y : Space), |g y|) * Env.e X
  have : |∫ y, g y*F (update X i y)| ≤ _ := norm_integral_le_of_norm_le (b.int.abs.mul_const (C*∏ j, Env.e (X (i.succAbove j)))) (f := fun y => g y*F (update X i y)) (.of_forall fun y => by
    --> y : Space  ⊢ ‖g y * F (update X i y)‖ ≤ |g y| * (C * ∏ j, Env.e (X (i.succAbove j)))
    rw [norm_eq_abs,abs_mul]; gcongr; grw [h]; rw [envu]; gcongr; /-> ⊢ Env.e y * ∏ j, Env.e (X (i.succAbove j)) ≤ ∏ j, Env.e (X (i.succAbove j)) -/ exact mul_le_of_le_one_left (Env.p (X ∘ i.succAbove)).le (Env.l _))
  --> this : |∫ (y : Space), g y * F (update X i y)| ≤ ∫ (x : Space), |g x| * (C * ∏ j, Env.e (X (i.succAbove j)))
  rw [_root_.O,abs_mul]
  --> ⊢ |f (X i)| * |∫ (y : Space), g y * F (update X i y)| ≤ (B * C * ∫ (y : Space), |g y|) * Env.e X
  refine (mul_le_mul (a _) this (abs_nonneg _) ((abs_nonneg _).trans (a _))).trans_eq ?_
  --> ⊢ B * Env.e (X i) * ∫ (x : Space), |g x| * (C * ∏ j, Env.e (X (i.succAbove j))) = …
  rw [integral_mul_const,envn,Fin.prod_univ_succAbove _ i]; /-> ⊢ B * Env.e (X i) * ((∫ (a : Space), |g a|) * …) = (B * C * ∫ (y : Space), |g y|) * (Env.e (X i) * ∏ i_1, Env.e (X (i.succAbove i_1))) -/ ring
lemma Osl (a : Nc H) (b : Nc F) (i) (c : Nc f) (d : Nc g) : HI (fun X : Cf (n+1) => rho (X i)*(ip f (fun y => H (update X i y))*ip g fun y => F (update X i y))) (ip H (O i f g F)) :=
  ((a.ip (b.O i c d)).res i).c (fun X => by simp only [O,update_self,update_idem,← mul_assoc (H _),mul_comm (H _) (f _),integral_mul_const,ip]) rfl
lemma Oad (a : Nc H) (b : Nc F) (i) (c : Nc f) (d : Nc g) : ip H (O i f g F) = ip F (O i g f H) :=
  ((Osl a b i c d).c (fun _ => by ring) rfl).e.symm.trans (Osl b a i d c).e
lemma Osame (i) : O i f g (O i h k F) = fun X => ip g h*O i f k F X := by
  ext X; simp only [O,update_self,update_idem,← mul_assoc,integral_mul_const,ip]; /-> X : Cf (n + 1)  ⊢ (f (X i) * ∫ (a : Space), g a * h a) * ∫ (y : Space), k y * F (update X i y) = (∫ (x : Space), g x * h x) * f (X i) * ∫ (y : Space), k y * F (update X i y) -/ ring
def Q (i j : Fin (n+1)) (g k : Space → ℝ) (F : Cf (n+1) → ℝ) (X : Cf (n+1)) : ℝ := ∫ y, g y*∫ z, k z*F (update (update X i y) j z)
lemma OO {i j} (e : i ≠ j) (X) : O i f g (O j h k F) X = f (X i)*h (X j)*Q i j g k F X := by
  simp only [O,Q,update_of_ne e.symm,mul_left_comm (g _) (h _),integral_const_mul,mul_assoc]
lemma Qc {i j} (e : i ≠ j) (a : Nc F) (b : Nc g) (c : Nc k) (X) : Q i j g k F X = Q j i k g F X := by
  have B := a.bd.cp fun p : Space × Space => update (update X i p.1) j p.2
  --> B : Bd fun x => F (update (update X i x.1) j x.2)
  simp only [Q,← integral_const_mul,← mul_assoc]
  --> ⊢ ∫ (y : Space) (a : Space), g y * k a * F (update (update X i y) j a) = ∫ (y : Space) (a : Space), k y * g a * F (update (update X j y) i a)
  rw [integral_integral_swap (by exact (b.int.mul_prod c.int).mul_bdd B.1.aestronglyMeasurable (.of_forall B.2.choose_spec))]
  --> ⊢ ∫ (y : Space) (x : Space), g x * k y * F (update (update X i x) j y) = …
  simp only [update_comm e,mul_comm (g _)]
lemma Qu {i j} (e : i ≠ j) (X y z) : Q i j g k F (update (update X i y) j z) = Q i j g k F X := by simp only [Q,update_comm e.symm,update_idem]
lemma Ocm {i j} (e : i ≠ j) (a : Nc F) (b : Nc g) (c : Nc k) (X) : O i f g (O j h k F) X = O j h k (O i f g F) X := by rw [OO e,OO e.symm,Qc e a b c]; /-> ⊢ f (X i) * h (X j) * Q j i k g F X = h (X j) * f (X i) * Q j i k g F X -/ ring
def Sp (b : Bool) : Finset (Fin (n+1)) := {i | decide (i.val < 27) = b}
lemma Spn {b c} (e : b ≠ c) {i j : Fin (n+1)} (h : i ∈ Sp b) (k : j ∈ Sp c) : i ≠ j := by
  rintro rfl; /-> k : i ∈ Sp c  ⊢ False -/ exact e ((mem_filter.1 h).2.symm.trans (mem_filter.1 k).2)
lemma Sps (f : Fin (n+1) → ℝ) : ∑ i ∈ Sp true, f i+∑ i ∈ Sp false, f i = ∑ i, f i := by
  simp only [Sp,decide_eq_true_eq,decide_eq_false_iff_not,sum_filter_add_sum_filter_not]
def Y (b : Bool) (f g : Space → ℝ) (F : Cf (n+1) → ℝ) (X : Cf (n+1)) : ℝ := ∑ i ∈ Sp b, O i f g F X
structure As (F : Cf (n+1) → ℝ) : Prop where
  n : Nc F
  p : Pauli 27 F
lemma As.y (a : As F) (b) (c : Nc f) (d : Nc g) : As (Y b f g F) := by
  refine ⟨Nc.sum _ fun i => a.n.O i c d,fun i j e s X => ?_⟩
  --> i j : Fin (n + 1);  e : i ≠ j;  s : ↑i < 27 ↔ ↑j < 27;  X : Fin (n + 1) → Space
  --> ⊢ Y b f g F (X ∘ ⇑(Equiv.swap i j)) = -Y b f g F X
  rw [Y,Y,← sum_neg_distrib]
  --> ⊢ ∑ i_1 ∈ Sp b, O i_1 f g F (X ∘ ⇑(Equiv.swap i j)) = ∑ x ∈ Sp b, -O x f g F X
  refine sum_equiv (Equiv.swap i j) (fun l => ?_) fun l _ => ?_
  --> l : Fin (n + 1)  ⊢ l ∈ Sp b ↔ (Equiv.swap i j) l ∈ Sp b
  · simp only [Sp,mem_filter,mem_univ,true_and,Equiv.swap_apply_def]; /-> ⊢ decide (↑l < 27) = b ↔ decide (↑(if l = i then j else if l = j then i else l) < 27) = b -/ split_ifs <;> simp_all
  --> l : Fin (n + 1);  x✝ : l ∈ Sp b
  --> ⊢ O l f g F (X ∘ ⇑(Equiv.swap i j)) = -O ((Equiv.swap i j) l) f g F X
  · have this (y) : update (X ∘ Equiv.swap i j) l y = update X (Equiv.swap i j l) y ∘ Equiv.swap i j := (update_comp_eq_of_injective _ (Equiv.injective _) _ _).symm
    simp [O,this,a.p i j e s,integral_neg]
lemma As.sub (a : As F) (b : As H) : As fun X => F X-H X := ⟨a.n.sub b.n,fun i j e s X => by simp only [a.p i j e s,b.p i j e s]; /-> ⊢ -F X - -H X = -(F X - H X) -/ ring⟩
lemma YY (a : Nc F) (b c) (p : Nc g) (q : Nc h) (r : Nc k) (X) : Y b f g (Y c h k F) X = ∑ i ∈ Sp b, ∑ j ∈ Sp c, O i f g (O j h k F) X := by
  refine sum_congr rfl fun i _ => ?_
  --> i : Fin (n + 1);  x✝ : i ∈ Sp b  ⊢ O i f g (Y c h k F) X = ∑ j ∈ Sp c, O i f g (O j h k F) X
  rw [O]; simp only [Y,mul_sum]; rw [(HI.sum _ fun j => p.ip ((a.O j q r).sl X i)).e,mul_sum]; /-> ⊢ (∑ i_1 ∈ Sp c, f (X i) * ip g fun y => O i_1 h k F (update X i y)) = ∑ j ∈ Sp c, O i f g (O j h k F) X -/ rfl
lemma ipY (a : Nc H) (d : Nc F) (b) (p : Nc f) (q : Nc g) : ip H (Y b f g F) = ∑ i ∈ Sp b, ip H (O i f g F) :=
  ((HI.sum _ fun i => a.ip (d.O i p q)).c (fun _ => mul_sum ..) rfl).e
lemma Yad (a : As H) (d : As F) (b) (p : Nc f) (q : Nc g) : ip H (Y b f g F) = ip (Y b g f H) F := by
  rw [ipc _ F,ipY a.n d.n b p q,ipY d.n a.n b q p]; /-> ⊢ ∑ i ∈ Sp b, ip H (O i f g F) = ∑ i ∈ Sp b, ip F (O i g f H) -/ simp only [Oad a.n d.n _ p q]
lemma Ycm (a : As F) {b c} (e : b ≠ c) (p : Nc f) (q : Nc h) (r : Nc g) : Y b f g (Y c h g F) = Y c h g (Y b f g F) := by
  ext X; rw [YY a.n _ _ r q r,YY a.n _ _ r p r,sum_comm]
  --> X : Cf (n + 1)
  --> ⊢ ∑ y ∈ Sp c, ∑ x ∈ Sp b, O x f g (O y h g F) X = ∑ i ∈ Sp c, ∑ j ∈ Sp b, O i h g (O j f g F) X
  exact sum_congr rfl fun j hj => sum_congr rfl fun i hi => Ocm (Spn e hi hj) a.n r r X
lemma Ysame (a : As F) (b) (q : Nc h) (r : Nc g) : Y b f g (Y b h g F) = fun X => ip g h*Y b f g F X := by
  ext X; rw [YY a.n _ _ r q r,Y,mul_sum]
  --> X : Cf (n + 1)  ⊢ ∑ i ∈ Sp b, ∑ j ∈ Sp b, O i f g (O j h g F) X = ∑ i ∈ Sp b, ip g h * O i f g F X
  refine sum_congr rfl fun i hi => ?_
  --> i : Fin (n + 1);  hi : i ∈ Sp b  ⊢ ∑ j ∈ Sp b, O i f g (O j h g F) X = ip g h * O i f g F X
  rw [sum_eq_single_of_mem i hi,Osame]
  --> ⊢ ∀ b_1 ∈ Sp b, b_1 ≠ i → O i f g (O b_1 h g F) X = 0
  intro j hj e
  --> j : Fin (n + 1);  hj : j ∈ Sp b;  e : j ≠ i  ⊢ O i f g (O j h g F) X = 0
  have s : j.val < 27 ↔ i.val < 27 := decide_eq_decide.1 ((mem_filter.1 hj).2.trans (mem_filter.1 hi).2.symm)
  have this (y z) : F (update (update X j y) i z) = -F (update (update X i y) j z) := by
    rw [← a.p j i e s]; congr 1; funext l; simp only [comp,update_apply,Equiv.swap_apply_def]; /-> l : Fin (n + 1)  ⊢ (if l = i then z else if l = j then y else X l) = if (if l = j then i else if l = i then j else l) = j then z else if (if l = j then i else if l = i then j else l) = i then y else X (if l = j then i else if l = i then j else l) -/ grind
  have : Q j i g g F X = -Q i j g g F X := by simp [Q,this,integral_neg]
  rw [OO e.symm,show Q i j g g F X = 0 by linarith [Qc e a.n r r X],mul_zero]
lemma ipn {α} [MeasureSpace α] [Env α] (f : α → ℝ) : 0 ≤ ip f f := integral_nonneg fun _ => mul_self_nonneg _
lemma dis {a b c : ℝ} (h : ∀ t, 0 ≤ t^2*a+2*t*b+c) : b^2 ≤ a*c := …  -- left out, as it's much like another proof
lemma csq (a : Nc H) (b : Nc F) : ip H F^2 ≤ ip H H*ip F F := dis fun t =>
  ((((a.ip a).cm _).add ((a.ip b).cm _)).add (b.ip b)).nn fun X => by nlinarith [sq_nonneg (t*H X+F X)]
lemma ipm (c : ℝ) : ip H (fun X => c*F X) = c*ip H F := by simp only [ip,mul_left_comm _ c,integral_const_mul]
lemma Ynn (a : As F) (b) (p : Nc f) : ip (Y b f f F) (Y b f f F) = ip f f*ip F (Y b f f F) := by rw [← Yad a (a.y b p p) b p p,Ysame a b p p,ipm]
lemma sqle {x c : ℝ} (p : 0 ≤ c) (h : x^2 ≤ c*x) : x ≤ c := by by_contra! q; nlinarith
lemma bes (a : As F) (b) (p : Nc f) : ip F (Y b f f F) ≤ ip f f*ip F F := by
  have := csq a.n (a.y b p p).n; rw [Ynn a b p] at this
  --> this : ip F (Y b f f F) ^ 2 ≤ ip F F * (ip f f * ip F (Y b f f F))
  exact sqle (mul_nonneg (ipn _) (ipn _)) (by linarith)
lemma Ynorm (a : As F) (b) (p : Nc f) (q : Nc g) (u : ip g g = 1) : ip (Y b f g F) (Y b f g F) ≤ ip f f*ip F F := by
  have C {H : Cf (n+1) → ℝ} (d : As H) : ip H (Y b f g F)^2 ≤ ip f f*ip H H*ip F F := dis fun t => by
    --> H : Cf (n + 1) → ℝ;  d : As H;  t : ℝ
    --> ⊢ 0 ≤ t ^ 2 * (ip f f * ip H H) + 2 * t * ip H (Y b f g F) + ip F F
    have := sum_nonneg (s := Sp b) fun i _ => ((((Osl d.n d.n i p p).cm (t^2)).add ((Osl d.n a.n i p q).cm (2*t))).add (Osl a.n a.n i q q)).nn fun X => by
      --> i : Fin (n + 1);  x✝ : i ∈ Sp b;  X : Cf (n + 1)
      --> ⊢ 0 ≤ t ^ 2 * (rho (X i) * ((ip f fun y => H (update X i y)) * ip f fun y => H (update X i y))) + 2 * t * (rho (X i) * ((ip f fun y => H (update X i y)) * ip g fun y => F (update X i y))) + rho (X i) * ((ip g fun y => F (update X i y)) * ip g fun y => F (update X i y))
      nlinarith [mul_nonneg (rho0 (X i)) (sq_nonneg (t*ip f (fun y => H (update X i y))+ip g fun y => F (update X i y)))]
    --> this : 0 ≤ ∑ i ∈ Sp b, (t ^ 2 * ip H (O i f f H) + 2 * t * ip H (O i f g F) + ip F (O i g g F))
    simp only [sum_add_distrib,← mul_sum,← ipY,d.n,a.n,p,q] at this
    --> this : 0 ≤ t ^ 2 * ip H (Y b f f H) + 2 * t * ip H (Y b f g F) + ip F (Y b g g F)
    have k := bes a b q; rw [u] at k
    --> k : ip F (Y b g g F) ≤ 1 * ip F F
    nlinarith [bes d b p,sq_nonneg t]
  exact sqle (mul_nonneg (ipn _) (ipn _)) (by linarith [C (a.y b p q)])
lemma ips {K : Cf (n+1) → ℝ} (a : As H) (b : As F) (c : As K) : ip (fun X => H X-F X) K = ip H K-ip F K := (((a.n.ip c.n).sub (b.n.ip c.n)).c (fun _ => sub_mul ..) rfl).e
def ho (b : Bool) (g : Space → ℝ) (F : Cf (n+1) → ℝ) := fun X => F X-Y b g g F X
lemma As.hh (a : As F) (b) (q : Nc g) : As (ho b g F) := a.sub (a.y b q q)
lemma hoY (d : As H) (a : As F) (b) (p : Nc f) (q : Nc g) (o : ip g f = 0) : ip (ho b g H) (Y b f g F) = ip H (Y b f g F) := by
  unfold ho; rw [ips d (d.y b q q) (a.y b p q),← Yad d (a.y b p q) b q q,Ysame a b p q,ipm,o]; /-> ⊢ ip H (Y b f g F) - 0 * ip H (Y b g g F) = ip H (Y b f g F) -/ ring
lemma hoI (d : As H) (a : As F) (b) (q : Nc g) (u : ip g g = 1) : ip (ho b g H) (ho b g F) = ip H F-ip H (Y b g g F) := by
  have := ips d (d.y b q q) (a.hh b q)
  --> this : ip (fun X => H X - Y b g g H X) (ho b g F) = ip H (ho b g F) - ip (Y b g g H) (ho b g F)
  refine this.trans ?_
  --> ⊢ ip H (ho b g F) - ip (Y b g g H) (ho b g F) = ip H F - ip H (Y b g g F)
  unfold ho; rw [ipc H,ipc (Y b g g H),ips a (a.y b q q) d,ips a (a.y b q q) (d.y b q q),← Yad a (d.y b q q) b q q,Ysame d b q q,ipm,u,ipc F H,ipc _ H]; /-> ⊢ ip H F - ip H (Y b g g F) - (ip F (Y b g g H) - 1 * ip F (Y b g g H)) = ip H F - ip H (Y b g g F) -/ ring
lemma Ysub (a : As F) (d : As H) (b) (q : Nc g) : Y b f g (fun X => F X-H X) = fun X => Y b f g F X-Y b f g H X := by
  ext X; /-> X : Cf (n + 1)  ⊢ Y b f g (fun X => F X - H X) X = Y b f g F X - Y b f g H X -/ simp only [Y,O,mul_sub,← sum_sub_distrib,((q.ip (a.n.sl X _)).sub (q.ip (d.n.sl X _))).e,ip]
lemma amg {x a b : ℝ} (h : x^2 ≤ a*b) (p : 0 ≤ a) (q : 0 ≤ b) {t : ℝ} (r : 0 < t) : -(t*a+b/t) ≤ 2*x := by
  have : t*a*(b/t) = a*b := by field_simp
  exact (abs_le_of_sq_le_sq' (by nlinarith [sq_nonneg (t*a-b/t)]) (by positivity)).1
def La (F : Cf (n+1) → ℝ) (g : Space → ℝ) (b c : Bool) (f h : Space → ℝ) := ip F (Y b f g (Y c h g F))
section
variable (a : As F) (q : Nc g) (u : ip g g = 1) {b c : Bool} (e : b ≠ c)
include a q u e
lemma Y11 (p : Nc f) (r : Nc h) : Y b f g (Y c h g (Y b g g (Y c g g F))) = Y b f g (Y c h g F) := by
  rw [Ycm (a.y c q q) e.symm r q q,Ysame a c q q]; simp only [u,one_mul]; rw [Ysame (a.y c r q) b q q]; /-> ⊢ (fun X => ip g g * Y b f g (Y c h g F) X) = Y b f g (Y c h g F) -/ simp only [u,one_mul]
lemma Yex (p : Nc f) : ip (Y c g g F) (Y b f g (Y c g g F)) = La F g b c f g := by
  rw [← Yad a ((a.y c q q).y b p q) c q q,Ycm (a.y c q q) e.symm q p q,Ysame a c q q]; /-> ⊢ ip F (Y b f g fun X => ip g g * Y c g g F X) = La F g b c f g -/ simp only [u,one_mul,La]
lemma p11 : ip (Y b g g (Y c g g F)) (Y b g g (Y c g g F)) = La F g b c g g := by rw [Ynn (a.y c q q) b q,u,one_mul,Yex a q u e q]
lemma p01 : ip (ho b g (Y c g g F)) (ho b g (Y c g g F)) = ip F (Y c g g F)-La F g b c g g := by
  rw [hoI (a.y c q q) (a.y c q q) b q u,Yex a q u e q,Ynn a c q,u,one_mul]
lemma p00 : ip (ho b g (ho c g F)) (ho b g (ho c g F)) = ip F F-ip F (Y b g g F)-ip F (Y c g g F)+La F g b c g g := by
  have : Y b g g (ho c g F) = ho c g (Y b g g F) := by unfold ho; /-> ⊢ (Y b g g fun X => F X - Y c g g F X) = fun X => Y b g g F X - Y c g g (Y b g g F) X -/ rw [Ysub a (a.y c q q) b q,Ycm a e q q q]
  rw [hoI (a.hh c q) (a.hh c q) b q u,this,hoI a a c q u,hoI a (a.y b q q) c q u,La,Ycm a e q q q]; /-> ⊢ ip F F - ip F (Y c g g F) - (ip F (Y b g g F) - ip F (Y c g g (Y b g g F))) = … + ip F (Y c g g (Y b g g F)) -/ ring
lemma La1 (p : Nc f) (o : ip g f = 0) {t : ℝ} (r : 0 < t) : -(t*(ip F (Y c g g F)-La F g b c g g)+ip f f*La F g b c g g/t) ≤ 2*La F g b c f g := by
  have m := a.y c q q
  --> m : As (Y c g g F)
  have N := Ynorm (m.y b q q) b p q u
  --> N : ip (Y b f g (Y b g g (Y c g g F))) (Y b f g (Y b g g (Y c g g F))) ≤ ip f f * ip (Y b g g (Y c g g F)) (Y b g g (Y c g g F))
  rw [Ysame m b q q] at N; simp only [u,one_mul] at N
  --> N : (ip (fun X => Y b f g (Y c g g F) X) fun X => Y b f g (Y c g g F) X) ≤ …
  rw [← p01 a q u e,← p11 a q u e,← Yex a q u e p,← hoY m m b p q o]
  --> ⊢ -(t * ip (ho b g (Y c g g F)) (ho b g (Y c g g F)) + ip f f * ip (Y b g g (Y c g g F)) (Y b g g (Y c g g F)) / t) ≤ 2 * ip (ho b g (Y c g g F)) (Y b f g (Y c g g F))
  exact amg ((csq (m.hh b q).n (m.y b p q).n).trans (mul_le_mul_of_nonneg_left N (ipn _))) (ipn _) (mul_nonneg (ipn _) (ipn _)) r
lemma La2 (p : Nc f) (o : ip g f = 0) {t : ℝ} (r : 0 < t) : -(t*(ip F F-ip F (Y b g g F)-ip F (Y c g g F)+La F g b c g g)+La F g b c g g/t)*ip f f ≤ 2*La F g b c f f := by
  have m := (a.y c q q).y b q q
  --> m : As (Y b g g (Y c g g F))
  have N := (Ynorm (m.y c p q) b p q u).trans (mul_le_mul_of_nonneg_left (Ynorm m c p q u) (ipn _))
  --> N : ip (Y b f g (Y c f g (Y b g g (Y c g g F)))) (Y b f g (Y c f g (Y b g g (Y c g g F)))) ≤ ip f f * (ip f f * ip (Y b g g (Y c g g F)) (Y b g g (Y c g g F)))
  rw [Y11 a q u e p p] at N
  --> N : ip (Y b f g (Y c f g F)) (Y b f g (Y c f g F)) ≤ …
  have C := (csq ((a.hh c q).hh b q).n ((a.y c p q).y b p q).n).trans (mul_le_mul_of_nonneg_left N (ipn _))
  --> C : ip (ho b g (ho c g F)) (Y b f g (Y c f g F)) ^ 2 ≤ ip (ho b g (ho c g F)) (ho b g (ho c g F)) * (ip f f * (ip f f * ip (Y b g g (Y c g g F)) (Y b g g (Y c g g F))))
  rw [hoY (a.hh c q) (a.y c p q) b p q o,Ycm a e p p q,hoY a (a.y b p q) c p q o,← Ycm a e p p q,← mul_assoc] at C
  --> C : ip F (Y b f g (Y c f g F)) ^ 2 ≤ … * ip f f * …
  have := amg C (mul_nonneg (ipn _) (ipn _)) (mul_nonneg (ipn _) (ipn _)) r
  --> this : -(t * (ip (ho b g (ho c g F)) (ho b g (ho c g F)) * ip f f) + ip f f * ip (Y b g g (Y c g g F)) (Y b g g (Y c g g F)) / t) ≤ 2 * ip F (Y b f g (Y c f g F))
  rw [p00 a q u e,p11 a q u e] at this
  --> this : -(t * ((ip F F - ip F (Y b g g F) - ip F (Y c g g F) + La F g b c g g) * ip f f) + ip f f * La F g b c g g / t) ≤ 2 * ip F (Y b f g (Y c f g F))
  exact le_trans (le_of_eq (by ring)) this
end
def PP (F : Cf (n+1) → ℝ) (g : Space → ℝ) (i j : Fin (n+1)) := O i g g (O j g g F)
def Om2 (F : Cf (n+1) → ℝ) (g : Space → ℝ) (k : Space → Space → ℝ) := ∑ i ∈ Sp true, ∑ j ∈ Sp false, ∫ X, F X*PP F g i j X*k (X i) (X j)
def B2 (k : Space → Space → ℝ) := Bd fun p : Space × Space => k p.1 p.2
lemma B2.ij {k} (h : B2 k) (i j : Fin (n+1)) : Bd fun X : Cf (n+1) => k (X i) (X j) := Bd.cp h fun X : Cf (n+1) => (X i,X j)
lemma Bd.b2 (a : Bd f) (b : Bd h) : B2 fun x y => f x*h y := (a.cp Prod.fst).mul (b.cp Prod.snd)
lemma Nc.pp (a : Nc F) (q : Nc g) (i j) : Nc (PP F g i j) := (a.O j q q).O i q q
lemma OmI (a : Nc F) (q : Nc g) {k} (b : B2 k) : HI (fun X => ∑ i ∈ Sp true, ∑ j ∈ Sp false, F X*PP F g i j X*k (X i) (X j)) (Om2 F g k) :=
  HI.sum _ fun i => HI.sum _ fun j => ((a.mul (a.pp q i j)).mb (b.ij i j)).hi
lemma LaO (a : Nc F) (q : Nc g) (p : Bd f) (r : Bd h) : La F g true false (fun x => f x*g x) (fun x => h x*g x) = Om2 F g fun x y => f x*h y := by
  refine ((OmI a q (p.b2 r)).c (fun X => ?_) rfl).e
  --> X : Cf (n + 1)
  --> ⊢ F X * Y true (fun x => f x * g x) g (Y false (fun x => h x * g x) g F) X = ∑ i ∈ Sp true, ∑ j ∈ Sp false, F X * PP F g i j X * (f (X i) * h (X j))
  simp only [YY a _ _ q (r.nc q) q,mul_sum]
  --> ⊢ ∑ x ∈ Sp true, ∑ i ∈ Sp false, F X * O x (fun x => f x * g x) g (O i (fun x => h x * g x) g F) X = …
  refine sum_congr rfl fun i hi => sum_congr rfl fun j hj => ?_
  --> i : Fin (n + 1);  hi : i ∈ Sp true;  j : Fin (n + 1);  hj : j ∈ Sp false
  --> ⊢ F X * O i (fun x => f x * g x) g (O j (fun x => h x * g x) g F) X = F X * PP F g i j X * (f (X i) * h (X j))
  simp only [PP,OO (Spn (by simp) hi hj)]; /-> ⊢ F X * (f (X i) * g (X i) * (h (X j) * g (X j)) * Q i j g g F X) = F X * (g (X i) * g (X j) * Q i j g g F X) * (f (X i) * h (X j)) -/ ring
lemma Omx (a : Nc F) (q : Nc g) (p : Bd f) (r : Bd h) (s t : ℝ) : Om2 F g (fun x y => (f x-s)*(h y-t)) = Om2 F g (fun x y => f x*h y)-Om2 F g (fun x y => f x*t)-Om2 F g (fun x y => s*h y)+s*t*Om2 F g (fun x y => 1*1) := by
  refine (OmI a q ((p.sub (.const s)).b2 (r.sub (.const t)))).e.symm.trans (((((OmI a q (p.b2 r)).sub (OmI a q (p.b2 (.const t)))).sub (OmI a q ((Bd.const s).b2 r))).add ((OmI a q ((Bd.const 1).b2 (.const 1))).cm (s*t))).c (fun X => ?_) rfl).e
  --> X : Cf (n + 1)
  --> ⊢ ∑ i ∈ Sp true, ∑ j ∈ Sp false, F X * PP F g i j X * ((f (X i) - s) * (h (X j) - t)) = ∑ i ∈ Sp true, ∑ j ∈ Sp false, F X * PP F g i j X * (f (X i) * h (X j)) - ∑ i ∈ Sp true, ∑ j ∈ Sp false, F X * PP F g i j X * (f (X i) * t) - ∑ i ∈ Sp true, ∑ j ∈ Sp false, F X * PP F g i j X * (s * h (X j)) + s * t * ∑ i ∈ Sp true, ∑ j ∈ Sp false, F X * PP F g i j X * (1 * 1)
  simp only [mul_sum,← sum_sub_distrib,← sum_add_distrib]; congr! 2; /-> x✝¹ : Fin (n + 1);  a✝¹ : x✝¹ ∈ Sp true;  x✝ : Fin (n + 1);  a✝ : x✝ ∈ Sp false  ⊢ F X * PP F g x✝¹ x✝ X * ((f (X x✝¹) - s) * (h (X x✝) - t)) = F X * PP F g x✝¹ x✝ X * (f (X x✝¹) * h (X x✝)) - F X * PP F g x✝¹ x✝ X * (f (X x✝¹) * t) - F X * PP F g x✝¹ x✝ X * (s * h (X x✝)) + s * t * (F X * PP F g x✝¹ x✝ X * (1 * 1)) -/ ring
lemma core (a : As F) (q : Nc g) (u : ip g g = 1) (uF : ip F F = 1) {τ J V α Γ e s t J2 : ℝ} (hτ : 0 < τ) {v : Space → ℝ} (nv : Nc v)
    (hv : ∀ x, ∫ y, g y*g y*G τ x y = v x) (hJ : HI (fun x => g x*g x*v x) J) (hV : HI (fun x => g x*g x*v x^2) V)
    (h : 0 < α ∧ 0 < s ∧ 0 < t ∧ e ≤ Γ-α*s ∧ e ≤ 2*Γ-α*(1-J)*t ∧ e ≤ α*(2*J-(1-J)/t-2*(V-J^2)/s)-J2) :
    e-2*Γ+Γ*∑ i, ip F (O i g g F) ≤ 2*α*Om2 F g (G τ)-J2*Om2 F g fun _ _ => 1 := by
  obtain ⟨a0,s0,t0,e1,e2,e3⟩ := h
  --> a0 : 0 < α;  s0 : 0 < s;  t0 : 0 < t;  e1 : e ≤ Γ - α * s;  e2 : e ≤ 2 * Γ - α * (1 - J) * t
  --> e3 : e ≤ α * (2 * J - (1 - J) / t - 2 * (V - J ^ 2) / s) - J2
  have ne : true ≠ false := by simp
  obtain ⟨c,c0,Z⟩ := zGG hτ
  --> c : ℝ;  c0 : c > 0
  --> Z : ∀ (x y : Space), HI (fun z => c * G (2 * τ) z x * (c * G (2 * τ) z y)) (G τ x y)
  obtain ⟨f,f0,fm,fb,Z⟩ : ∃ f : Space → Space → ℝ, (∀ z x, 0 ≤ f z x) ∧ Measurable (uncurry f) ∧ (∀ z, Bd (f z)) ∧ ∀ x y, HI (fun z => f z x*f z y) (G τ x y) :=
    ⟨fun z x => c*G (2*τ) z x,fun _ _ => (mul_pos c0 (G0 ..)).le,by unfold G; fun_prop,fun z => ((Gn (by positivity) z).cm c).bd,Z⟩
  have g2 := q.mul q; have gm := q.1
  --> g2 : Nc fun x => g x * g x;  gm : Measurable g
  have U : HI (fun x => g x*g x) 1 := u ▸ q.ip q
  let m (z) := ∫ y, g y*g y*f z y
  have mm : Measurable m := (StronglyMeasurable.integral_prod_right' (f := fun p : Space × Space => g p.2*g p.2*f p.1 p.2) (Measurable.stronglyMeasurable (by fun_prop))).measurable
  have m0 (z) : 0 ≤ m z := integral_nonneg fun y => mul_nonneg (mul_self_nonneg _) (f0 ..)
  have Z1 (x) : HI (fun z => f z x*m z) (v x) := (HI.fub g2.1 (by fun_prop) (fun y z => mul_nonneg (f0 z x) (f0 z y)) (Z x) (g2.mul (Gn hτ x)).int).c (fun z => by simp only [m,mul_left_comm _ (f z x),integral_const_mul]) (hv x).symm
  have Z2 : HI (fun z => m z*m z) J := (HI.fub g2.1 (by fun_prop) (fun y z => mul_nonneg (f0 z y) (m0 z)) Z1 hJ.i).c (fun z => by simp only [← mul_assoc,integral_mul_const]; rfl) hJ.e.symm
  have Z3 := HI.fub g2.1 (by fun_prop) (fun y z => mul_nonneg (f0 z y) (f0 z y)) (fun y => Z y y) (by simpa [G] using U.i)
  --> Z3 : HI (fun z => ∫ (x : Space), g x * g x * (f z x * f z x)) (∫ (x : Space), g x * g x * G τ x x)
  simp only [show ∀ y, G τ y y = 1 by simp [G],mul_one,U.e] at Z3
  --> Z3 : HI (fun z => ∫ (x : Space), g x * g x * (f z x * f z x)) 1
  have ZO {k : Space → Space → Space → ℝ} {K} (h : ∀ x y, HI (fun z => k z x y) (K x y)) (b : B2 K) (p : ∀ z x y, 0 ≤ k z x y) (m : Measurable fun p : Space × Space × Space => k p.1 p.2.1 p.2.2) : HI (fun z => Om2 F g (k z)) (Om2 F g K) :=
    HI.sum _ fun i => HI.sum _ fun j => HI.fub (a.n.mul (a.n.pp q i j)).1 (m.comp (f := fun p : Cf (n+1) × Space => (p.2,p.1 i,p.1 j)) (by fun_prop)) (fun _ _ => p ..) (fun X => h (X i) (X j)) ((a.n.mul (a.n.pp q i j)).mb (b.ij i j)).int
  have cen {w : Space → ℝ} (b : Bd w) {M S} (h1 : HI (fun x => g x*g x*w x) M) (h2 : HI (fun x => g x*g x*(w x*w x)) S) : ip g (fun x => (w x-M)*g x) = 0 ∧ ip (fun x => (w x-M)*g x) (fun x => (w x-M)*g x) = S-M*M :=
    ⟨((h1.sub (U.cm M)).c (fun _ => by ring) (by ring)).e,(((h2.sub (h1.cm (2*M))).add (U.cm (M*M))).c (fun _ => by ring) (by ring)).e⟩
  have l1 := LaO a.n q (.const 1) (.const 1); simp only [one_mul] at l1
  --> l1 : (La F g true false (fun x => g x) fun x => g x) = Om2 F g fun x y => 1
  have l1 : La F g true false g g = _ := l1
  --> l1 : La F g true false g g = Om2 F g fun x y => 1
  have sw {f} (p : Nc f) : La F g false true f g = La F g true false g f := by rw [La,La,Ycm a ne q p q]
  have A := ((Z3.sub Z2).cm _).le (((((ZO Z (Gb hτ.le _ _) (fun _ _ _ => mul_nonneg (f0 ..) (f0 ..)) (by fun_prop)).sub (ZO (fun x _ => Z1 x) (nv.bd.cp Prod.fst) (fun _ _ _ => mul_nonneg (f0 ..) (m0 ..)) (by fun_prop))).sub (ZO (fun _ y => (Z1 y).sw) (nv.bd.cp Prod.snd) (fun _ _ _ => mul_nonneg (m0 ..) (f0 ..)) (by fun_prop))).add (Z2.cm (Om2 F g fun _ _ => 1))).cm 2)
    (a := -(t*(ip F F-ip F (Y true g g F)-ip F (Y false g g F)+La F g true false g g)+La F g true false g g/t)*(1-J)) fun z => by
      --> z : Space
      --> ⊢ -(t * (ip F F - ip F (Y true g g F) - ip F (Y false g g F) + La F g true false g g) + La F g true false g g / t) * ((∫ (x : Space), g x * g x * (f z x * f z x)) - m z * m z) ≤ 2 * ((((Om2 F g fun x y => f z x * f z y) - Om2 F g fun x x_1 => f z x * m z) - Om2 F g fun x y => m z * f z y) + (Om2 F g fun x x_1 => 1) * (m z * m z))
      have b := (fb z).sub (.const (m z))
      --> b : Bd fun x => f z x - m z
      have C := cen (M := m z) (fb z) (g2.mb (fb z)).hi (g2.mb ((fb z).mul (fb z))).hi
      --> C : (ip g fun x => (f z x - m z) * g x) = 0 ∧ (ip (fun x => (f z x - m z) * g x) fun x => (f z x - m z) * g x) = (∫ (x : Space), g x * g x * (f z x * f z x)) - m z * m z
      have := La2 a q u ne (b.nc q) C.1 t0
      --> this : (-(t * (ip F F - ip F (Y true g g F) - ip F (Y false g g F) + La F g true false g g) + La F g true false g g / t) * ip (fun x => (f z x - m z) * g x) fun x => (f z x - m z) * g x) ≤ 2 * La F g true false (fun x => (f z x - m z) * g x) fun x => (f z x - m z) * g x
      rw [C.2,LaO a.n q b b,Omx a.n q (fb z) (fb z)] at this
      --> this : … * ((∫ (x : Space), g x * g x * (f z x * f z x)) - m z * m z) ≤ 2 * ((((Om2 F g fun x y => f z x * f z y) - Om2 F g fun x y => f z x * m z) - Om2 F g fun x y => m z * f z y) + m z * m z * Om2 F g fun x y => 1 * 1)
      simp only [one_mul] at this; /-> this : … ≤ 2 * (… + m z * m z * Om2 F g fun x y => 1) -/ linarith
  --> A : -(t * (ip F F - ip F (Y true g g F) - ip F (Y false g g F) + La F g true false g g) + La F g true false g g / t) * (1 - J) ≤ 2 * (((Om2 F g (G τ) - Om2 F g fun x x_1 => v x) - Om2 F g fun x => v) + (Om2 F g fun x x_1 => 1) * J)
  have b := nv.bd.sub (.const J)
  --> b : Bd fun x => v x - J
  have C := cen nv.bd hJ (hV.c (fun _ => by ring) rfl)
  --> C : (ip g fun x => (v x - J) * g x) = 0 ∧ (ip (fun x => (v x - J) * g x) fun x => (v x - J) * g x) = V - J * J
  have B1 := La1 a q u ne (b.nc q) C.1 s0
  --> B1 : -(s * (ip F (Y false g g F) - La F g true false g g) + (ip (fun x => (v x - J) * g x) fun x => (v x - J) * g x) * La F g true false g g / s) ≤ 2 * La F g true false (fun x => (v x - J) * g x) g
  have B2 := La1 a q u ne.symm (b.nc q) C.1 s0
  --> B2 : -(s * (ip F (Y true g g F) - La F g false true g g) + (ip (fun x => (v x - J) * g x) fun x => (v x - J) * g x) * La F g false true g g / s) ≤ 2 * La F g false true (fun x => (v x - J) * g x) g
  have z0 : Om2 F g (fun _ _ => 0) = 0 := by simp [Om2]
  --> z0 : (Om2 F g fun x x_1 => 0) = 0
  have r1 := (LaO a.n q b ((Bd.const 0).sub (.const (-1)))).trans (Omx a.n q nv.bd (.const 0) J (-1))
  --> r1 : (La F g true false (fun x => (v x - J) * g x) fun x => (0 - -1) * g x) = (((Om2 F g fun x y => v x * 0) - Om2 F g fun x y => v x * -1) - Om2 F g fun x y => J * 0) + J * -1 * Om2 F g fun x y => 1 * 1
  have r2 := (LaO a.n q ((Bd.const 0).sub (.const (-1))) b).trans (Omx a.n q (.const 0) nv.bd (-1) J)
  --> r2 : (La F g true false (fun x => (0 - -1) * g x) fun x => (v x - J) * g x) = (((Om2 F g fun x y => 0 * v y) - Om2 F g fun x y => 0 * J) - Om2 F g fun x y => -1 * v y) + -1 * J * Om2 F g fun x y => 1 * 1
  have zn (k : Space → Space → ℝ) : Om2 F g (fun x y => -k x y) = -Om2 F g k := by simp [Om2,integral_neg]
  simp only [zero_sub,neg_neg,one_mul,mul_zero,zero_mul,mul_neg,neg_mul,mul_one,z0,zn] at r1 r2
  --> r1 : (La F g true false (fun x => (v x - J) * g x) fun x => g x) = (Om2 F g fun x y => v x) - 0 + -(J * Om2 F g fun x y => 1)
  --> r2 : (La F g true false (fun x => g x) fun x => (v x - J) * g x) = (-0 - -Om2 F g fun x => v) + -(J * Om2 F g fun x y => 1)
  rw [sw (b.nc q),sw q,r2,C.2] at B2; rw [r1,C.2] at B1
  --> B1 : -(… + (V - J * J) * La F g true false g g / s) ≤ 2 * ((Om2 F g fun x y => v x) - 0 + -(J * Om2 F g fun x y => 1))
  --> B2 : -(s * (ip F (Y true g g F) - La F g true false g g) + (V - J * J) * La F g true false g g / s) ≤ 2 * ((-0 - -Om2 F g fun x => v) + -(J * Om2 F g fun x y => 1))
  have q1 := (ipn _).trans_eq (p11 a q u ne)
  --> q1 : 0 ≤ La F g true false g g
  have q2 := (ipn _).trans_eq (p01 a q u ne)
  --> q2 : 0 ≤ ip F (Y false g g F) - La F g true false g g
  have q3 := (ipn _).trans_eq (p01 a q u ne.symm)
  --> q3 : 0 ≤ ip F (Y true g g F) - La F g false true g g
  have q4 := (ipn _).trans_eq (p00 a q u ne)
  --> q4 : 0 ≤ ip F F - ip F (Y true g g F) - ip F (Y false g g F) + La F g true false g g
  rw [← Sps,← ipY a.n a.n _ q q,← ipY a.n a.n _ q q]
  --> ⊢ e - 2 * Γ + Γ * (ip F (Y true g g F) + ip F (Y false g g F)) ≤ …
  simp only [sw q,l1,uF] at A B1 B2 q1 q2 q3 q4
  --> A : -(t * (1 - ip F (Y true g g F) - ip F (Y false g g F) + Om2 F g fun x y => 1) + (Om2 F g fun x y => 1) / t) * (1 - J) ≤ 2 * (… + (Om2 F g fun x y => 1) * J)
  --> B1 : -(s * (ip F (Y false g g F) - Om2 F g fun x y => 1) + ((V - J * J) * Om2 F g fun x y => 1) / s) ≤ …
  --> B2 : -(s * (ip F (Y true g g F) - Om2 F g fun x y => 1) + ((V - J * J) * Om2 F g fun x y => 1) / s) ≤ …
  --> q1 : 0 ≤ Om2 F g fun x y => 1;  q2 : 0 ≤ ip F (Y false g g F) - Om2 F g fun x y => 1
  --> q3 : 0 ≤ ip F (Y true g g F) - Om2 F g fun x y => 1
  --> q4 : 0 ≤ 1 - ip F (Y true g g F) - ip F (Y false g g F) + Om2 F g fun x y => 1
  linear_combination α*(A+B1+B2)+mul_le_mul_of_nonneg_left e3 q1+mul_le_mul_of_nonneg_left e1 q2+mul_le_mul_of_nonneg_left e1 q3+mul_le_mul_of_nonneg_left e2 q4
lemma cross (a : Nc F) (q : Nc g) (r : Nc h) (u : ip g g = 1) (v : ip h h = 1) {w} (b : B2 w) {J} (hJ : ∫ x, ∫ y, g x*h x*(g y*h y*w x y) = J) {i j} (e : i ≠ j) :
    |∫ X, PP F g i j X*PP F h i j X*w (X i) (X j)| ≤ |J| *(ip F (PP F g i j)+ip F (PP F h i j))/2 := by
  have A := (((a.pp q i j).mul (a.pp r i j)).mb (b.ij i j)).hi.two e (fun x y => g x*h x*(g y*h y*w x y)) (fun X => Q i j g g F X*Q i j h h F X) (fun X y z => by simp only [PP,OO e,Qu e,update_self,update_of_ne e]; ring) hJ
  --> A : HI (fun X => J * (rho (X i) * rho (X j) * (Q i j g g F X * Q i j h h F X))) (∫ (x : Cf (n + 1)), PP F g i j x * PP F h i j x * w (x i) (x j))
  have B {g} (q : Nc g) : HI (fun X : Cf (n+1) => rho (X i)*rho (X j)*Q i j g g F X^2) (ip F (PP F g i j)) := (((a.ip (a.pp q i j)).res j).res i).c (fun X => by
    --> q✝ : Nc g✝;  u : ip g✝ g✝ = 1;  hJ : ∫ (x : Space) (y : Space), g✝ x * h x * (g✝ y * h y * w x y) = J
    --> A : HI (fun X => J * (rho (X i) * rho (X j) * (Q i j g✝ g✝ F X * Q i j h h F X))) (∫ (x : Cf (n + 1)), PP F g✝ i j x * PP F h i j x * w (x i) (x j))
    --> X : Cf (n + 1)
    --> ⊢ rho (X i) * rho (X j) * Q i j g g F X ^ 2 = rho (X i) * ∫ (y : Space), rho (update X i y j) * ∫ (y_1 : Space), F (update (update X i y) j y_1) * PP F g i j (update (update X i y) j y_1)
    have this (y z) : F (update (update X i y) j z)*(g y*g z*Q i j g g F X) = Q i j g g F X*(g y*(g z*F (update (update X i y) j z))) := by ring
    simp only [PP,OO e,Qu e,update_self,update_of_ne e,update_of_ne e.symm,this,integral_const_mul]; unfold Q; ring) rfl
  have C := ((B q).add (B r)).cm (|J|/2)
  --> C : HI (fun x => |J| / 2 * (rho (x i) * rho (x j) * Q i j g g F x ^ 2 + rho (x i) * rho (x j) * Q i j h h F x ^ 2)) (|J| / 2 * (ip F (PP F g i j) + ip F (PP F h i j)))
  refine le_trans ?_ (le_of_eq (C.e.trans (by ring)))
  --> ⊢ … ≤ ∫ (x : Cf (n + 1)), |J| / 2 * (rho (x i) * rho (x j) * Q i j g g F x ^ 2 + rho (x i) * rho (x j) * Q i j h h F x ^ 2)
  rw [← A.e]; refine norm_integral_le_of_norm_le (G:=ℝ) C.i (.of_forall fun X => ?_)
  --> X : Cf (n + 1)
  --> ⊢ ‖J * (rho (X i) * rho (X j) * (Q i j g g F X * Q i j h h F X))‖ ≤ |J| / 2 * (rho (X i) * rho (X j) * Q i j g g F X ^ 2 + rho (X i) * rho (X j) * Q i j h h F X ^ 2)
  simp only [norm_eq_abs,abs_mul,abs_of_nonneg (rho0 _)]
  --> ⊢ |J| * (rho (X i) * rho (X j) * (|Q i j g g F X| * |Q i j h h F X|)) ≤ …
  have := two_mul_le_add_sq |Q i j g g F X| |Q i j h h F X|; simp only [sq_abs] at this
  --> this : 2 * |Q i j g g F X| * |Q i j h h F X| ≤ Q i j g g F X ^ 2 + Q i j h h F X ^ 2
  linarith [mul_le_mul_of_nonneg_left this (mul_nonneg (abs_nonneg J) (mul_nonneg (rho0 (X i)) (rho0 (X j))))]
def DI (i : Fin (n+1)) (k : Fin 3) (F : Cf (n+1) → ℝ) (X : Cf (n+1)) : ℝ := fderiv ℝ F X (Pi.single i (EuclideanSpace.single k 1))
lemma Dsl (d : Differentiable ℝ F) (X i k y) : D k (fun y => F (update X i y)) y = DI i k F (update X i y) := by
  rw [D,HasFDerivAt.fderiv (f := fun y => F (update X i y)) ((d _).hasFDerivAt.comp y (hasFDerivAt_update X y))]
  --> ⊢ (fderiv ℝ F (update X i y) ∘SL ContinuousLinearMap.pi (Pi.single i (ContinuousLinearMap.id ℝ Space))) (EuclideanSpace.single k 1) = DI i k F (update X i y)
  simp only [DI,ContinuousLinearMap.comp_apply]; congr 1; funext j; /-> j : Fin (n + 1)  ⊢ (ContinuousLinearMap.pi …) (EuclideanSpace.single k 1) j = Pi.single i (EuclideanSpace.single k 1) j -/ by_cases e : j = i <;> simp [e,Pi.single_apply]
lemma DIn (c : ContDiff ℝ (⊤:ℕ∞) F) (s : HasCompactSupport F) (i k) : Nc (DI i k F) := Nc.cs envnc ((c.continuous_fderiv (by simp)).clm_apply continuous_const) (s.fderiv_apply ℝ _)
def VN (x : Space) : ℝ := ∑ a ∈ range 20, Zn a*(1/‖x-v3 (Rn a)‖)
lemma nuce : nuclei = (List.range 20).map fun a => ((Zn a:ℝ),v3 (Rn a)) := by
  simp [nuclei,List.range,List.range.loop,Zn,v3,Rn,R0,R1,R2]
lemma coul (X : Cf n) : coulomb nuclei X = ∑ i, ∑ j ∈ Iio i, 1/‖X i-X j‖-∑ i, VN (X i) := by
  simp only [coulomb,sum_sub_distrib,nuce,List.map_map,VN,mul_one_div]; /-> ⊢ ∑ x, ∑ j < x, 1 / ‖X x - X j‖ - ∑ x, (List.map ((fun n => n.1 / ‖X x - n.2‖) ∘ fun a => (↑(Zn a), v3 (Rn a))) (List.range 20)).sum = ∑ x, ∑ j < x, 1 / ‖X x - X j‖ - ∑ i, ∑ x ∈ range 20, ↑(Zn x) / ‖X i - v3 (Rn x)‖ -/ rfl
lemma Nc.vn (a : Nc F) (i) : Integrable fun X => VN (X i)*F X := ((HI.sum (range 20) fun A => (HI.of (a.en i (v3 (Rn A)))).cm (Zn A)).c (fun _ => by simp only [VN,sum_mul,mul_assoc]) rfl).i
lemma Nc.v1 (a : Nc f) : HI (fun x => VN x*f x) (∑ A ∈ range 20, Zn A*_root_.pot f (v3 (Rn A))) := (HI.sum (range 20) fun A => (a.pot _).cm (Zn A)).c (fun _ => by simp only [VN,sum_mul,mul_assoc]) rfl
lemma Nc.co (a : Nc F) : Integrable fun X => coulomb nuclei X*F X :=
  (((HI.sum univ fun i => HI.sum (Iio i) fun j => .of (a.ee i j)).sub (HI.sum univ fun i => .of (a.vn i))).c (fun _ => by simp only [coul,sub_mul,sum_mul]) rfl).i
lemma kine (X) : kinetic (fun _ => 1) F X = 1/2*∑ i, ∑ k, DI i k F X*DI i k F X := by simp only [kinetic,DI,mul_sum]; congr! 2; /-> x✝¹ : Fin (n + 1);  a✝¹ : x✝¹ ∈ univ;  x✝ : Fin 3;  a✝ : x✝ ∈ univ  ⊢ (fderiv ℝ F X) (Pi.single x✝¹ (EuclideanSpace.single x✝ 1)) ^ 2 / (2 * 1) = 1 / 2 * ((fderiv ℝ F X) (Pi.single x✝¹ (EuclideanSpace.single x✝ 1)) * (fderiv ℝ F X) (Pi.single x✝¹ (EuclideanSpace.single x✝ 1))) -/ ring
lemma symI (f : Fin n → Fin n → ℝ) (h : ∀ i j, f i j = f j i) : ∑ i, ∑ j, f i j = 2*∑ i, ∑ j ∈ Iio i, f i j+∑ i, f i i := …  -- left out, as it's much like another proof
lemma aene : ∀ᵐ X : Cf n, ∀ i j, i ≠ j → X i ≠ X j := by
  simp only [ae_all_iff]; intro i j e
  have := Measure.addHaar_submodule (volume : Measure (Cf n)) (LinearMap.eqLocus (LinearMap.proj i : Cf n →ₗ[ℝ] Space) (LinearMap.proj j)) fun h => by
    have := Submodule.eq_top_iff'.1 h (Pi.single i (EuclideanSpace.single 0 1))
    simp [e.symm] at this
  exact measure_eq_zero_iff_ae_notMem.1 this
end
lemma cell (f : ℕ → ℝ) {r : ℝ} (h : f 0 ≤ r) (n : ℕ) : ∃ i < n+1, f i ≤ r ∧ (i < n → r < f (i+1)) := by
  induction n with
  | zero => exact ⟨0,by simpa⟩
  | succ n ih =>
    obtain ⟨i,a,b,c⟩ := ih
    by_cases q : f (n+1) ≤ r
    · exact ⟨n+1,by simpa⟩
    · exact ⟨i,by grind⟩
lemma grid (H : Facts) {r : ℝ} (h : 0 ≤ r) : ∃ i < Nr+1, 0 ≤ rr i ∧ rr i ≤ r ∧ (i < Nr → r < rr (i+1)) ∧ (∀ a, 0 < a → gR i a ≤ exp (-a*r^2)) ∧ ∀ a, 0 < a → exp (-a*r^2) ≤ gL i a := by
  obtain ⟨a,-,-,b⟩ := H.2.2.1
  --> a : rr 0 = 0;  b : ∀ i < Nr + 1, 0 ≤ rr i
  obtain ⟨i,c,d,e⟩ := cell rr (a.trans_le h) Nr
  --> i : ℕ;  c : i < Nr + 1;  d : rr i ≤ r;  e : i < Nr → r < rr (i + 1)
  have := b i c
  --> this : 0 ≤ rr i
  refine ⟨i,c,this,d,e,fun a p => ?_,fun a p => by simp only [gL,neg_mul]; /-> a : ℝ;  p : 0 < a  ⊢ rexp (-(a * r ^ 2)) ≤ rexp (-(a * rr i ^ 2)) -/ gcongr⟩
  --> a : ℝ;  p : 0 < a  ⊢ gR i a ≤ rexp (-a * r ^ 2)
  simp only [gR,neg_mul]; split_ifs with q
  --> q : i < Nr  ⊢ rexp (-(a * rr (i + 1) ^ 2)) ≤ rexp (-(a * r ^ 2))
  · gcongr; /-> ⊢ r ≤ rr (i + 1) -/ exact (e q).le
  --> q : ¬i < Nr  ⊢ 0 ≤ rexp (-(a * r ^ 2))
  · positivity
def W (s : ℕ) := lc Nw (ww s) fun k => G (wa s k) (v3 (wc s k))
lemma wap (s k) : 0 < wa s k := exp_pos _
lemma ww0 (s k) : 0 ≤ ww s k := abs_nonneg _
lemma Wn (s) : Nc (W s) := Nc.lc fun _ => Gn (wap ..) _
lemma W2e (s x) : W s x*W s x = ∑ k ∈ range Nw, ∑ l ∈ range (k+1), qw s k l*G (qa s k l) (v3 (qc s k l)) x := by
  rw [W,lc2,tri _ _ fun _ _ => by ring]; congr! 2
  --> a✝¹ : x✝¹ ∈ range Nw;  a✝ : x✝ ∈ range (x✝¹ + 1)
  --> ⊢ tw x✝¹ x✝ * (ww s x✝¹ * ww s x✝ * (G (wa s x✝¹) (v3 (wc s x✝¹)) x * G (wa s x✝) (v3 (wc s x✝)) x)) = qw s x✝¹ x✝ * G (qa s x✝¹ x✝) (v3 (qc s x✝¹ x✝)) x
  rw [GG (add_pos (wap ..) (wap ..)),mid3,← d3]; simp only [qw,mul_assoc]; /-> ⊢ tw x✝¹ x✝ * (ww s x✝¹ * (ww s x✝ * (kk (wa s x✝¹) (wa s x✝) (∑ k ∈ range 3, (wc s x✝¹ k - wc s x✝ k) ^ 2) * G (wa s x✝¹ + wa s x✝) (v3 fun k => (wa s x✝¹ * wc s x✝¹ k + wa s x✝ * wc s x✝ k) / (wa s x✝¹ + wa s x✝)) x))) = tw x✝¹ x✝ * (ww s x✝¹ * (ww s x✝ * (kk (wa s x✝¹) (wa s x✝) (∑ k ∈ range 3, (wc s x✝¹ k - wc s x✝ k) ^ 2) * …))) -/ rfl
lemma gWe (s p x) : gg s p x*W s x = lc Nw (uw s p) (fun k => G (ua s p k) (v3 (uc s p k))) x := by
  simp only [W,lc,mul_sum]; congr! 1
  --> a✝ : x✝ ∈ range Nw
  --> ⊢ gg s p x * (ww s x✝ * G (wa s x✝) (v3 (wc s x✝)) x) = uw s p x✝ * G (ua s p x✝) (v3 (uc s p x✝)) x
  rw [mul_left_comm,gg,GG (add_pos (bap ..) (wap ..)),mid3,← d3]; simp only [uw,mul_assoc]; /-> ⊢ ww s x✝ * (kk (ba s p) (wa s x✝) (∑ k ∈ range 3, (bc s p k - wc s x✝ k) ^ 2) * G (ba s p + wa s x✝) (v3 fun k => (ba s p * bc s p k + wa s x✝ * wc s x✝ k) / (ba s p + wa s x✝)) x) = ww s x✝ * (kk (ba s p) (wa s x✝) (∑ k ∈ range 3, (bc s p k - wc s x✝ k) ^ 2) * G (ua s p x✝) (v3 (uc s p x✝)) x) -/ rfl
lemma uap (s p k) : 0 < ua s p k := add_pos (bap ..) (wap ..)
lemma qap (s p k) : 0 < qa s p k := add_pos (wap ..) (wap ..)
def bx (s b : ℕ) := bo3 (v3 (xl s b)) (v3 (xh s b))
lemma bxn (s b) : Nc (bx s b) := boxn _ _
def inb (s b : ℕ) (x : Space) := ∀ k : Fin 3, xl s b k ≤ x k ∧ x k < xh s b k
lemma bx1 {s b x} (h : inb s b x) : bx s b x = 1 := by simp only [bx,boxe,v3a]; /-> ⊢ (if ∀ (k : Fin 3), xl s b ↑k ≤ x.ofLp k ∧ x.ofLp k < xh s b ↑k then 1 else 0) = 1 -/ exact if_pos h
lemma bx0 {s b x} (h : ¬inb s b x) : bx s b x = 0 := by simp only [bx,boxe,v3a]; /-> ⊢ (if ∀ (k : Fin 3), xl s b ↑k ≤ x.ofLp k ∧ x.ofLp k < xh s b ↑k then 1 else 0) = 0 -/ exact if_neg h
lemma Wsb {s b x} (h : inb s b x) : W s x ≤ Ws s b := by
  unfold W lc Ws; refine sum_le_sum fun k _ => mul_le_mul_of_nonneg_left ?_ (ww0 ..)
  --> k : ℕ;  x✝ : k ∈ range Nw
  --> ⊢ (fun k => G (wa s k) (v3 (wc s k))) k x ≤ rexp (-wa s k * ∑ x ∈ range 3, max 0 (max (xl s b x - wc s k x) (wc s k x - xh s b x)) ^ 2)
  have := wap s k
  --> this : 0 < wa s k
  simp only [G,neg_mul,sum_range,EuclideanSpace.norm_sq_eq]; gcongr with j
  --> j : Fin 3;  a✝ : j ∈ univ
  --> ⊢ max 0 (max (xl s b ↑j - wc s k ↑j) (wc s k ↑j - xh s b ↑j)) ≤ ‖(x - v3 (wc s k)).ofLp j‖
  have := h j; simp only [PiLp.sub_apply,v3a,norm_eq_abs]; /-> this : xl s b ↑j ≤ x.ofLp j ∧ x.ofLp j < xh s b ↑j  ⊢ max 0 (max (xl s b ↑j - wc s k ↑j) (wc s k ↑j - xh s b ↑j)) ≤ |x.ofLp j - wc s k ↑j| -/ grind
def ell (s j : ℕ) := lc (nb s) (fun b => cB s b*Zb s j b) (bx s)
lemma elln (s j) : Nc (ell s j) := Nc.lc (bxn s)
def ff (s p : ℕ) (x : Space) := kin s*gl s p x-gg s p x*W s x
lemma gln (s p) : Nc (gl s p) := Ln (bap ..) _
lemma ffn (s p) : Nc (ff s p) := ((gln s p).cm _).sub ((ggn s p).mul (Wn s))
lemma iH (s p q) : HI (fun x => gg s p x*ff s q x) (Hm s p q) := by
  have A := HI.l (fun k => (iGG (add_pos (bap s p) (uap s q k)) (v3 (bc s p)) (v3 (uc s q k))).sw) Nw (uw s q)
  --> A : HI (fun x => lc Nw (uw s q) (fun k => G (ua s q k) (v3 (uc s q k))) x * G (ba s p) (v3 (bc s p)) x) (∑ i ∈ range Nw, uw s q i * ov (ba s p) (ua s q i) (‖v3 (bc s p) - v3 (uc s q i)‖ ^ 2))
  have e : Tm s p q = Tm s q p := by
    rw [← (iT ..).e,← (iT ..).e]; /-> ⊢ ∫ (x : Space), gl s p x * gg s q x = ∫ (x : Space), gl s q x * gg s p x -/ exact (KG (bap ..) _ (ggS s q)).symm.trans ((KKc ..).trans (KG (bap ..) _ (ggS s p)))
  exact (((iT s q p).cm (kin s)).sub A).c (fun x => by rw [← gWe,ff]; unfold gg; ring) (by simp only [Hm,Wm,ud,d3,e])
def ph (s a : ℕ) := lc 11 (cf s a) fun p => gg s (11*a+p)
lemma phn (s a) : Nc (ph s a) := Nc.lc fun _ => ggn _ _
def zz (s i : ℕ) (x : Space) := lc Nb (Co s i) (ff s) x+lc Nb (Yo s i) (gg s) x+lc (nb s) (Po s i) (bx s) x
lemma zzn (s i) : Nc (zz s i) := ((Nc.lc (ffn s)).add (Nc.lc (ggn s))).add (Nc.lc (bxn s))
def dt (n : ℕ) (x c : ℕ → ℝ) := ∑ a ∈ range n, c a*x a
lemma dtde {n i} (h : i < n) (x) : dt n x (de i) = x i := by simp [dt,de,h]
lemma dts (n m x) (c : ℕ → ℝ) (f : ℕ → ℕ → ℝ) : dt n x (fun a => ∑ j ∈ range m, c j*f j a) = ∑ j ∈ range m, c j*dt n x (f j) := by
  simp only [dt,sum_mul,mul_sum,mul_assoc]; /-> ⊢ ∑ x_1 ∈ range n, ∑ x_2 ∈ range m, c x_2 * (f x_2 x_1 * x x_1) = ∑ j ∈ range m, ∑ i ∈ range n, c j * (f j i * x i) -/ exact sum_comm
lemma dta (n x) (f g : ℕ → ℝ) : dt n x (fun a => f a+g a) = dt n x f+dt n x g := by simp only [dt,add_mul,sum_add_distrib]
lemma dtb (n x) (f g : ℕ → ℝ) : dt n x (fun a => f a-g a) = dt n x f-dt n x g := by simp only [dt,sub_mul,sum_sub_distrib]
lemma dtc (n x c) (f : ℕ → ℝ) : dt n x (fun a => c*f a) = c*dt n x f := by simp only [dt,mul_sum,mul_assoc]
def qf (n : ℕ) (x : ℕ → ℝ) (m : ℕ → ℕ → ℝ) := ∑ i ∈ range n, ∑ j ∈ range n, x i*m i j*x j
lemma qfa (n x) (f g : ℕ → ℕ → ℝ) : qf n x (fun a b => f a b+g a b) = qf n x f+qf n x g := by simp only [qf,add_mul,mul_add,sum_add_distrib]
lemma qfb (n x) (f g : ℕ → ℕ → ℝ) : qf n x (fun a b => f a b-g a b) = qf n x f-qf n x g := by simp only [qf,sub_mul,mul_sub,sum_sub_distrib]
lemma qfc (n x c) (f : ℕ → ℕ → ℝ) : qf n x (fun a b => c*f a b) = c*qf n x f := by simp only [qf,mul_sum]; congr! 2; ring
lemma qfs (n m x) (f : ℕ → ℕ → ℕ → ℝ) : qf n x (fun a b => ∑ j ∈ range m, f j a b) = ∑ j ∈ range m, qf n x (f j) := by
  simp only [qf,sum_mul,mul_sum]; rw [sum_comm (s := range m)]; congr! 1; exact sum_comm
lemma qfm (n x) (f g : ℕ → ℝ) : qf n x (fun a b => f a*g b) = dt n x f*dt n x g := by simp only [qf,dt,sum_mul_sum]; congr! 2; ring
def QQ (s : ℕ) (u v : Space → ℝ) := kin s*KK u v+kap s*ip u v-ip (fun x => u x*W s x) v
lemma QI (s) {u v} (a : Sm1 u) (b : Sm1 v) : HI (fun x => kin s*(∑ k, D k u x*D k v x)+kap s*(u x*v x)-u x*W s x*v x) (QQ s u v) := (((a.K b).cm _).add ((a.n.ip b.n).cm _)).sub ((a.n.mul (Wn s)).ip b.n)
lemma Qc' (s u v) : QQ s u v = QQ s v u := by rw [QQ,QQ,KKc,ipc u]; congr 1; unfold ip; congr 1; ext; /-> x✝ : Space  ⊢ (fun x => u x * W s x) x✝ * v x✝ = (fun x => v x * W s x) x✝ * u x✝ -/ ring
lemma Qlc (s) {f : ℕ → Space → ℝ} (h : ∀ i, Sm1 (f i)) {u} (a : Sm1 u) (n c) : QQ s (lc n c f) u = ∑ i ∈ range n, c i*QQ s (f i) u := by
  have e : (fun x => lc n c f x*W s x) = lc n c fun i x => f i x*W s x := by ext; /-> x✝ : Space  ⊢ lc n c f x✝ * W s x✝ = lc n c (fun i x => f i x * W s x) x✝ -/ simp only [lc,sum_mul,mul_assoc]
  simp only [QQ,e,Klc h a,ip_lc (fun i => (h i).n) a.n,ip_lc (fun i => (h i).n.mul (Wn s)) a.n,mul_sum,← sum_add_distrib,← sum_sub_distrib]; congr! 1; /-> a✝ : x✝ ∈ range n  ⊢ kin s * (c x✝ * KK (f x✝) u) + kap s * (c x✝ * ip (f x✝) u) - c x✝ * ip (fun x => f x✝ x * W s x) u = c x✝ * (kin s * KK (f x✝) u + kap s * ip (f x✝) u - ip (fun x => f x✝ x * W s x) u) -/ ring
lemma Qg (s p) {u} (a : Sm1 u) : QQ s (gg s p) u = ip (ff s p) u+kap s*ip (gg s p) u := by
  have : ip (ff s p) u = _ := (((((gln s p).ip a.n).cm (kin s)).sub (((ggn s p).mul (Wn s)).ip a.n)).c (fun x => by rw [ff]; ring) rfl).e
  --> this : ip (ff s p) u = kin s * ip (gl s p) u - ip (fun x => gg s p x * W s x) u
  rw [this,QQ,gg,KG (bap ..) _ a,gl]; /-> ⊢ kin s * ip (L (ba s p) (v3 (bc s p))) u + kap s * ip (G (ba s p) (v3 (bc s p))) u - ip (fun x => G (ba s p) (v3 (bc s p)) x * W s x) u = kin s * ip (L (ba s p) (v3 (bc s p))) u - ip (fun x => G (ba s p) (v3 (bc s p)) x * W s x) u + kap s * ip (G (ba s p) (v3 (bc s p))) u -/ ring
section
variable (H : Facts) {s : ℕ} (hs : s < 2)
include H hs
lemma disj {b c x} (hb : b < nb s) (hc : c < nb s) (p : inb s b x) (q : inb s c x) : b = c := by
  wlog l : c < b generalizing b c
  --> this : ∀ {b c : ℕ}, b < nb s → c < nb s → inb s b x → inb s c x → c < b → b = c;  l : ¬c < b
  · grind
  --> l : c < b
  obtain ⟨k,hk,e⟩ := exists_ne_zero_of_sum_ne_zero (H.2.2.2.2.2.2.2.2.2.1 s hs b hb c l).ne'
  --> k : ℕ;  hk : k ∈ range 3;  e : (if xh s b k ≤ xl s c k ∨ xh s c k ≤ xl s b k then 1 else 0) ≠ 0
  have := p ⟨k,Fa hk⟩; have := q ⟨k,Fa hk⟩; /-> this✝ : xl s b ↑⟨k, ⋯⟩ ≤ x.ofLp ⟨k, ⋯⟩ ∧ x.ofLp ⟨k, ⋯⟩ < xh s b ↑⟨k, ⋯⟩;  this : xl s c ↑⟨k, ⋯⟩ ≤ x.ofLp ⟨k, ⋯⟩ ∧ x.ofLp ⟨k, ⋯⟩ < xh s c ↑⟨k, ⋯⟩ -/ grind
lemma lcb {b x} (hb : b < nb s) (p : inb s b x) (y) : lc (nb s) y (bx s) x = y b := by
  rw [lc,sum_eq_single_of_mem b (mem_range.2 hb),bx1 p,mul_one]
  --> ⊢ ∀ b_1 ∈ range (nb s), b_1 ≠ b → y b_1 * bx s b_1 x = 0
  intro c hc e; /-> c : ℕ;  hc : c ∈ range (nb s);  e : c ≠ b  ⊢ y c * bx s c x = 0 -/ rw [bx0 fun q => e (disj H hs (Fa hc) hb q p),mul_zero]
lemma cover (x) : (∃ b < nb s, inb s b x) ∨ (W s x ≤ kW s ∧ ∀ y, lc (nb s) y (bx s) x = 0) := by
  refine or_iff_not_imp_left.2 fun N => ⟨?_,fun y => sum_eq_zero fun b hb => by rw [bx0 fun p => N ⟨b,Fa hb,p⟩,mul_zero]⟩
  --> N : ¬∃ b < nb s, inb s b x  ⊢ W s x ≤ kW s
  obtain ⟨a,b,c⟩ := H.2.2.2.2.2.2.2.1 s hs
  --> a : ∑ k ∈ range Nw, ww s k * rexp (-wa s k * 900) ≤ kW s
  --> b : ∀ k < Nw, ∀ x < 3, X s x 0 + 30 ≤ wc s k x ∧ wc s k x + 30 ≤ X s x (nx s)
  --> c : ∀ b < nt s, b < nb s ∨ Ws s b ≤ kW s
  by_cases q : ∀ k : Fin 3, X s k 0 ≤ x k ∧ x k < X s k (nx s)
  --> q : ∀ (k : Fin 3), X s (↑k) 0 ≤ x.ofLp k ∧ x.ofLp k < X s (↑k) (nx s)
  · have this (k : Fin 3) : ∃ i < nx s, X s k i ≤ x k ∧ x k < X s k (i+1) := by
      obtain ⟨i,h1,h2,h3⟩ := cell (X s k) (q k).1 (nx s)
      --> i : ℕ;  h1 : i < nx s + 1;  h2 : X s (↑k) i ≤ x.ofLp k;  h3 : i < nx s → x.ofLp k < X s (↑k) (i + 1)
      have : i < nx s := lt_of_le_of_ne (by omega) (by rintro rfl; /-> h1 : nx s < nx s + 1;  h2 : X s (↑k) (nx s) ≤ x.ofLp k;  h3 : nx s < nx s → x.ofLp k < X s (↑k) (nx s + 1)  ⊢ False -/ linarith [(q k).2])
      exact ⟨i,this,h2,h3 this⟩
    choose i h1 h2 h3 using this
    --> i : Fin 3 → ℕ;  h1 : ∀ (k : Fin 3), i k < nx s;  h2 : ∀ (k : Fin 3), X s (↑k) (i k) ≤ x.ofLp k
    --> h3 : ∀ (k : Fin 3), x.ofLp k < X s (↑k) (i k + 1)
    obtain ⟨o,p⟩ := H.2.2.2.2.2.2.2.2.1 s hs _ (h1 0) _ (h1 1) _ (h1 2)
    --> o : own s (i 0) (i 1) (i 2) < nt s
    --> p : ∀ x < 3, xl s (own s (i 0) (i 1) (i 2)) x ≤ X s x (if x = 0 then i 0 else if x = 1 then i 1 else i 2) ∧ X s x ((if x = 0 then i 0 else if x = 1 then i 1 else i 2) + 1) ≤ xh s (own s (i 0) (i 1) (i 2)) x
    have : inb s (own s (i 0) (i 1) (i 2)) x := fun k => by
      --> k : Fin 3
      --> ⊢ xl s (own s (i 0) (i 1) (i 2)) ↑k ≤ x.ofLp k ∧ x.ofLp k < xh s (own s (i 0) (i 1) (i 2)) ↑k
      have := p k k.2
      --> this : xl s (own s (i 0) (i 1) (i 2)) ↑k ≤ X s (↑k) (if ↑k = 0 then i 0 else if ↑k = 1 then i 1 else i 2) ∧ X s (↑k) ((if ↑k = 0 then i 0 else if ↑k = 1 then i 1 else i 2) + 1) ≤ xh s (own s (i 0) (i 1) (i 2)) ↑k
      rw [show (if k.val = 0 then i 0 else if k.val = 1 then i 1 else i 2) = i k by fin_cases k <;> rfl] at this
      --> this : xl s (own s (i 0) (i 1) (i 2)) ↑k ≤ X s (↑k) (i k) ∧ X s (↑k) (i k + 1) ≤ xh s (own s (i 0) (i 1) (i 2)) ↑k
      exact ⟨this.1.trans (h2 k),(h3 k).trans_le this.2⟩
    exact (Wsb this).trans ((c _ o).resolve_left fun h => N ⟨_,h,this⟩)
  --> q : ¬∀ (k : Fin 3), X s (↑k) 0 ≤ x.ofLp k ∧ x.ofLp k < X s (↑k) (nx s)
  · obtain ⟨j,q⟩ := not_forall.1 q
    --> j : Fin 3;  q : ¬(X s (↑j) 0 ≤ x.ofLp j ∧ x.ofLp j < X s (↑j) (nx s))
    unfold W lc; refine le_trans (sum_le_sum fun k hk => mul_le_mul_of_nonneg_left ?_ (ww0 ..)) a
    --> k : ℕ;  hk : k ∈ range Nw  ⊢ (fun k => G (wa s k) (v3 (wc s k))) k x ≤ rexp (-wa s k * 900)
    have := wap s k
    --> this : 0 < wa s k
    simp only [G,neg_mul]; gcongr
    --> ⊢ 900 ≤ ‖x - v3 (wc s k)‖ ^ 2
    have h := PiLp.norm_apply_le (x-v3 (wc s k)) j
    --> h : ‖(x - v3 (wc s k)).ofLp j‖ ≤ ‖x - v3 (wc s k)‖
    simp only [PiLp.sub_apply,v3a,norm_eq_abs] at h
    --> h : |x.ofLp j - wc s k ↑j| ≤ ‖x - v3 (wc s k)‖
    have : 30 ≤ |x j-wc s k j| := by have := b k (Fa hk) j j.2; clear * - this q; /-> this : X s (↑j) 0 + 30 ≤ wc s k ↑j ∧ wc s k ↑j + 30 ≤ X s (↑j) (nx s) -/ grind
    nlinarith
section
variable {b : ℕ} (hb : b < nb s)
include hb
lemma bo (k) : v3 (xl s b) k < v3 (xh s b) k := by simpa only [v3a] using ((H.2.2.2.2.2.2.2.2.2.2.1 s hs b hb).1 k k.2).1
lemma bV : HI (bx s b) (vol s b) := (box1 fun k => (bo H hs hb k).le).c (fun _ => rfl) (by simp only [vol,prod_range,v3a])
lemma bG {a} (p : 0 < a) (A) : HI (fun x => G a (v3 A) x*bx s b x) (∏ k ∈ range 3, (E1 a (xh s b k-A k)-E1 a (xl s b k-A k))) :=
  (boxG (fun k => (bo H hs hb k).le) p (v3 A)).sw.c (fun _ => rfl) (by simp only [prod_range,v3a])
lemma bLi (p) : HI (fun x => gl s p x*bx s b x) (bL s p b) :=
  (boxL (fun k => (bo H hs hb k).le) (bap s p) (v3 (bc s p))).sw.c (fun _ => rfl) (by simp only [bL,sum_range,prod_range,v3a,Fin.val_inj]; rfl)
lemma onebox {u} (a : Sm1 u) : ip (bx s b) (fun x => (W s x-kW s)*u x^2-eps s*∑ k, D k u x*D k u x) ≤ cB s b*ip (bx s b) u^2 := by
  obtain ⟨h1,-,h2,h3,h4⟩ := H.2.2.2.2.2.2.2.2.2.2.1 s hs b hb
  --> h1 : ∀ k < 3, xl s b k < xh s b k ∧ (xh s b k - xl s b k) ^ 2 * EB s b ≤ 9.8596;  h2 : 0 < EB s b
  --> h3 : 0 < eps s * EB s b + kW s - Ws s b
  --> h4 : IW s b - kW s * vol s b + (IQ s b - 2 * nu s b * IW s b + nu s b ^ 2 * vol s b) / (eps s * EB s b + kW s - Ws s b) ≤ cB s b * vol s b ^ 2
  have P := poin (bo H hs hb) h2 (fun k => by simpa only [v3a] using (h1 k k.2).2) a
  --> P : EB s b * ((ip (bo3 (v3 (xl s b)) (v3 (xh s b))) fun x => u x ^ 2) - ip (bo3 (v3 (xl s b)) (v3 (xh s b))) u ^ 2 / ∏ k, ((v3 (xh s b)).ofLp k - (v3 (xl s b)).ofLp k)) ≤ ip (bo3 (v3 (xl s b)) (v3 (xh s b))) fun x => ∑ k, D k u x * D k u x
  have ve : ∏ k, (v3 (xh s b) k-v3 (xl s b) k) = vol s b := by simp only [vol,prod_range,v3a]
  have vp : 0 < vol s b := ve ▸ prod_pos fun k _ => sub_pos.2 (bo H hs hb k)
  rw [ve,← bx] at P
  --> P : EB s b * ((ip (bx s b) fun x => u x ^ 2) - ip (bx s b) u ^ 2 / vol s b) ≤ ip (bx s b) fun x => ∑ k, D k u x * D k u x
  obtain ⟨m,hm⟩ : ∃ m, ip (bx s b) u = m*vol s b := ⟨_,(div_mul_cancel₀ _ vp.ne').symm⟩
  rw [hm,show (m*vol s b)^2/vol s b = m^2*vol s b by field_simp] at P
  --> P : EB s b * ((ip (bx s b) fun x => u x ^ 2) - m ^ 2 * vol s b) ≤ ip (bx s b) fun x => ∑ k, D k u x * D k u x
  have I0 := bV H hs hb
  --> I0 : HI (bx s b) (vol s b)
  have I1 : HI (fun x => W s x*bx s b x) (IW s b) := HI.l (fun k => bG H hs hb (wap s k) (wc s k)) Nw (ww s)
  have I2 : HI (fun x => W s x*W s x*bx s b x) (IQ s b) := (HI.sum (range Nw) fun k => HI.sum (range (k+1)) fun l => (bG H hs hb (qap s k l) (qc s k l)).cm (qw s k l)).c (fun x => by rw [W2e]; simp only [sum_mul,mul_assoc]) (sum_congr rfl fun k _ => sum_congr rfl fun l hl => by simp only [EQ,if_pos (Fa hl)]; /-> k : ℕ;  x✝ : k ∈ range Nw;  l : ℕ;  hl : l ∈ range (k + 1)  ⊢ qw s k l * ∏ x ∈ range 3, (E1 (qa s k l) (X s x (hi s b x) - qc s k l x) - E1 (qa s k l) (X s x (lo s b x) - qc s k l x)) = qw s k l * ∏ k_1 ∈ range 3, (E1 (qa s k l) (xh s b k_1 - qc s k l k_1) - E1 (qa s k l) (xl s b k_1 - qc s k l k_1)) -/ rfl)
  have B := bxn s b
  --> B : Nc (bx s b)
  have K := Nc.sum univ fun k => (a.d k).mul (a.d k)
  --> K : Nc fun x => ∑ i, D i u x * D i u x
  generalize hg : eps s*EB s b+kW s-Ws s b = g at h3 h4
  --> g : ℝ;  hg : eps s * EB s b + kW s - Ws s b = g;  h3 : 0 < g
  --> h4 : IW s b - kW s * vol s b + (IQ s b - 2 * nu s b * IW s b + nu s b ^ 2 * vol s b) / g ≤ cB s b * vol s b ^ 2
  have := (B.ip ((((Wn s).bd.sub (.const (kW s))).nc a.n.sq).sub (K.cm (eps s)))).le
    (((((((B.ip a.n.sq).sub (I0.cm (m^2))).cm (eps s*EB s b)).sub ((B.ip K).cm (eps s))).add (((B.ip a.n).sub (I0.cm m)).cm (2*m*(nu s b-kW s-eps s*EB s b)))).add (((I1.sub (I0.cm (kW s))).add (((I2.sub (I1.cm (2*nu s b))).add (I0.cm (nu s b^2))).cm g⁻¹)).cm (m^2)))) fun x => by
      --> x : Space
      --> ⊢ bx s b x * ((W s x - kW s) * u x ^ 2 - eps s * ∑ i, D i u x * D i u x) ≤ eps s * EB s b * (bx s b x * u x ^ 2 - m ^ 2 * bx s b x) - eps s * (bx s b x * ∑ i, D i u x * D i u x) + 2 * m * (nu s b - kW s - eps s * EB s b) * (bx s b x * u x - m * bx s b x) + m ^ 2 * (W s x * bx s b x - kW s * bx s b x + g⁻¹ * (W s x * W s x * bx s b x - 2 * nu s b * (W s x * bx s b x) + nu s b ^ 2 * bx s b x))
      by_cases q : inb s b x
      --> q : inb s b x
      · rw [bx1 q]
        --> ⊢ 1 * … ≤ eps s * EB s b * (1 * u x ^ 2 - m ^ 2 * 1) - eps s * (1 * ∑ i, D i u x * D i u x) + … * (1 * u x - m * 1) + m ^ 2 * (W s x * 1 - kW s * 1 + g⁻¹ * (W s x * W s x * 1 - 2 * nu s b * (W s x * 1) + nu s b ^ 2 * 1))
        have this (y z : ℝ) : 2*y*z ≤ g*y^2+g⁻¹*z^2 := by field_simp; /-> ⊢ 2 * y * z * g ≤ y ^ 2 * g ^ 2 + z ^ 2 -/ nlinarith [sq_nonneg (g*y-z)]
        linear_combination this (u x-m) (m*(W s x-nu s b))+(u x-m)^2*Wsb q-(u x-m)^2*hg
      --> q : ¬inb s b x
      · simp [bx0 q]
  --> this : (ip (bx s b) fun x => (W s x - kW s) * u x ^ 2 - eps s * ∑ i, D i u x * D i u x) ≤ (eps s * EB s b * ((ip (bx s b) fun x => u x ^ 2) - m ^ 2 * vol s b) - eps s * ip (bx s b) fun x => ∑ i, D i u x * D i u x) + 2 * m * (nu s b - kW s - eps s * EB s b) * (ip (bx s b) u - m * vol s b) + m ^ 2 * (IW s b - kW s * vol s b + g⁻¹ * (IQ s b - 2 * nu s b * IW s b + nu s b ^ 2 * vol s b))
  rw [hm] at this ⊢
  --> this : … ≤ … + … * (m * vol s b - m * vol s b) + …
  --> ⊢ (ip (bx s b) fun x => (W s x - kW s) * u x ^ 2 - eps s * ∑ k, D k u x * D k u x) ≤ cB s b * (m * vol s b) ^ 2
  have e0 := (H.2.1 s hs).2.1
  --> e0 : 0 < eps s
  linear_combination this+eps s*P+m^2*h4
end
lemma bsq (y) : HI (fun x => lc (nb s) y (bx s) x*lc (nb s) y (bx s) x) (∑ b ∈ range (nb s), y b^2*vol s b) := by
  refine (HI.sum' _ fun b hb => (bV H hs (Fa hb)).cm (y b^2)).c (fun x => ?_) rfl
  --> x : Space  ⊢ lc (nb s) y (bx s) x * lc (nb s) y (bx s) x = ∑ i ∈ range (nb s), y i ^ 2 * bx s i x
  change _ = lc (nb s) (fun b => y b^2) (bx s) x
  --> ⊢ lc (nb s) y (bx s) x * lc (nb s) y (bx s) x = lc (nb s) (fun b => y b ^ 2) (bx s) x
  rcases cover H hs x with ⟨b,h,p⟩|⟨-,h⟩
  --> b : ℕ;  h : b < nb s;  p : inb s b x
  · simp only [lcb H hs h p,pow_two]
  --> h : ∀ (y : ℕ → ℝ), lc (nb s) y (bx s) x = 0
  · simp [h]
lemma crude {u} (a : Sm1 u) : 0 ≤ QQ s u u+∑ j ∈ range (nz s), ip (ell s j) u^2 := by
  obtain ⟨-,e0,e1,k0,-⟩ := H.2.1 s hs
  --> e0 : 0 < eps s;  e1 : eps s < kin s;  k0 : 0 < kG s
  have N := (((Wn s).bd.sub (.const (kW s))).nc a.n.sq).sub ((Nc.sum univ fun k => (a.d k).mul (a.d k)).cm (eps s))
  --> N : Nc fun x => (W s x - kW s) * u x ^ 2 - eps s * ∑ i, D i u x * D i u x
  have A := ((((((a.n.mul (Wn s)).ip a.n).sub ((a.n.ip a.n).cm (kW s))).sub ((a.K a).cm (eps s)))).le (HI.l (fun b => (bxn s b).ip N) (nb s) fun _ => 1) fun x => by
    --> x : Space
    --> ⊢ u x * W s x * u x - kW s * (u x * u x) - eps s * ∑ k, D k u x * D k u x ≤ lc (nb s) (fun x => 1) (bx s) x * ((W s x - kW s) * u x ^ 2 - eps s * ∑ i, D i u x * D i u x)
    rcases cover H hs x with ⟨b,h,p⟩|⟨w,h⟩
    --> b : ℕ;  h : b < nb s;  p : inb s b x
    · rw [lcb H hs h p]; /-> ⊢ u x * W s x * u x - kW s * (u x * u x) - eps s * ∑ k, D k u x * D k u x ≤ 1 * ((W s x - kW s) * u x ^ 2 - eps s * ∑ i, D i u x * D i u x) -/ linarith
    --> w : W s x ≤ kW s;  h : ∀ (y : ℕ → ℝ), lc (nb s) y (bx s) x = 0
    · rw [h]; nlinarith [sq_nonneg (u x),mul_nonneg e0.le (sum_nonneg (s:=univ) fun k _ => mul_self_nonneg (D k u x))]).trans (sum_le_sum fun b hb => (one_mul _).trans_le (onebox H hs (Fa hb) a))
  --> A : ip (fun x => u x * W s x) u - kW s * ip u u - eps s * KK u u ≤ ∑ i ∈ range (nb s), cB s i * ip (bx s i) u ^ 2
  let y (b) := cB s b*ip (bx s b) u
  have gp (t) : 0 < gb s t := exp_pos _
  have B := green (Nc.lc (bxn s) (n := nb s) (c := y)) a (δ := 0.0000001) (sub_pos.2 e1) k0 16 (gc s) (gb s) gp fun r hr => by
    --> r : ℝ;  hr : 0 ≤ r
    --> ⊢ 1 ≤ ((kin s - eps s) * r ^ 2 + kG s) * (1e-7 + ∑ t ∈ range 16, gc s t * p32 (π / gb s t) * rexp (-(1 / (4 * gb s t)) * r ^ 2))
    obtain ⟨i,h1,h2,h3,-,h4,-⟩ := grid H hr
    --> i : ℕ;  h1 : i < Nr + 1;  h2 : 0 ≤ rr i;  h3 : rr i ≤ r
    --> h4 : ∀ (a : ℝ), 0 < a → gR i a ≤ rexp (-a * r ^ 2)
    have := sub_pos.2 e1
    --> this : 0 < kin s - eps s
    have c (t) : 0 ≤ gc s t*p32 (π/gb s t) := mul_nonneg (abs_nonneg _) (p32p (div_pos pi_pos (gp t))).le
    refine (H.2.2.2.2.2.2.2.2.2.2.2.1 s hs i h1).trans (mul_le_mul_of_nonneg (by gcongr) (add_le_add_right (sum_le_sum fun t _ => mul_le_mul_of_nonneg_left (h4 _ (by have := gp t; positivity)) (c t)) _) (by positivity) (add_nonneg (by norm_num) (sum_nonneg fun t _ => mul_nonneg (c t) (exp_pos _).le)))
  --> B : 2 * ip (lc (nb s) y (bx s)) u ≤ (kin s - eps s) * KK u u + kG s * ip u u + (1e-7 * ip (lc (nb s) y (bx s)) (lc (nb s) y (bx s)) + ∑ t ∈ range 16, gc s t * ∫ (x : Space), lc (nb s) y (bx s) x * ∫ (y_1 : Space), lc (nb s) y (bx s) y_1 * G (gb s t) x y_1)
  have C : ∑ t ∈ range 16, gc s t*∫ x, lc (nb s) y (bx s) x*∫ z, lc (nb s) y (bx s) z*G (gb s t) x z = qf (nb s) y (GB s) := by
    unfold GB; rw [qfs]; refine sum_congr rfl fun t _ => ?_
    --> t : ℕ;  x✝ : t ∈ range 16
    --> ⊢ … = qf (nb s) y fun b c => gc s t * ∏ x ∈ range 3, (HT s x (hi s b x) (lo s c x) t - HT s x (hi s b x) (hi s c x) t - (HT s x (lo s b x) (lo s c x) t - HT s x (lo s b x) (hi s c x) t))
    rw [qfc]; congr 1
    --> ⊢ … = qf (nb s) y fun b c => …
    refine ((HI.sum' (range (nb s)) fun b hb => HI.sum' (range (nb s)) fun c hc => (boxB (fun k => (bo H hs (Fa hb) k).le) (gp t) (fun k => (bo H hs (Fa hc) k).le)).cm (y b*y c)).c (fun x => ?_) ?_).e
    --> x : Space
    --> ⊢ … = ∑ i ∈ range (nb s), ∑ i_1 ∈ range (nb s), y i * y i_1 * (bo3 (v3 (xl s i)) (v3 (xh s i)) x * ∫ (y : Space), bo3 (v3 (xl s i_1)) (v3 (xh s i_1)) y * G (gb s t) x y)
    · rw [(HI.l (fun b => (bxn s b).ip (Gn (gp t) x)) _ _).e,lc,sum_mul_sum]; /-> ⊢ ∑ i ∈ range (nb s), ∑ j ∈ range (nb s), y i * bx s i x * (y j * ip (bx s j) (G (gb s t) x)) = … -/ exact sum_congr rfl fun _ _ => sum_congr rfl fun _ _ => mul_mul_mul_comm ..
    --> ⊢ (qf (nb s) y …) = ∑ i ∈ range (nb s), ∑ i_1 ∈ range (nb s), y i * y i_1 * ∏ k, (E2 (gb s t) ((v3 (xh s i)).ofLp k - (v3 (xl s i_1)).ofLp k) - E2 (gb s t) ((v3 (xh s i)).ofLp k - (v3 (xh s i_1)).ofLp k) - (E2 (gb s t) ((v3 (xl s i)).ofLp k - (v3 (xl s i_1)).ofLp k) - E2 (gb s t) ((v3 (xl s i)).ofLp k - (v3 (xh s i_1)).ofLp k)))
    · simp only [qf,prod_range,v3a,HT,xl,xh,mul_right_comm (y _) (∏ _, _)]
  have ev (a x z) : E2 a (x-z) = E2 a (z-x) := by
    have this (x) : Numerics.erf (-x) = -Numerics.erf x := by
      have := intervalIntegral.integral_comp_neg (a:=0) (b:=x) fun t => exp (-t^2)
      --> this : ∫ (x : ℝ) in 0..x, rexp (-(-x) ^ 2) = ∫ (x : ℝ) in -x..-0, rexp (-x ^ 2)
      simp only [neg_sq,neg_zero] at this
      --> this : ∫ (x : ℝ) in 0..x, rexp (-x ^ 2) = ∫ (x : ℝ) in -x..0, rexp (-x ^ 2)
      rw [Numerics.erf,Numerics.erf,this,intervalIntegral.integral_symm]; /-> ⊢ 2 / √π * -∫ (x : ℝ) in -x..0, rexp (-x ^ 2) = -(2 / √π * ∫ (x : ℝ) in -x..0, rexp (-x ^ 2)) -/ ring
    rw [← neg_sub z x]; /-> ⊢ E2 a (-(z - x)) = E2 a (z - x) -/ simp only [E2,E1,mul_neg,this,neg_sq,neg_mul,neg_neg]
  have P : 0 ≤ qf (nb s) y fun b c => (if b = c then 1/cB s b-0.0000001*vol s b else 0)+∑ j ∈ range (nz s), Zb s j b*Zb s j c-GB s b c := by
    rw [qf,tri]
    --> ⊢ 0 ≤ ∑ i ∈ range (nb s), ∑ j ∈ range (i + 1), tw i j * (y i * ((if i = j then 1 / cB s i - 1e-7 * vol s i else 0) + ∑ j_1 ∈ range (nz s), Zb s j_1 i * Zb s j_1 j - GB s i j) * y j)
    · refine (H.2.2.2.2.2.2.2.2.2.2.2.2.1 s hs y).trans_eq (sum_congr rfl fun b hb => ?_)
      --> b : ℕ;  hb : b ∈ range (nb s)
      --> ⊢ ∑ j ∈ range (nb s), y b * (fun b c => if c < b + 1 then tw b c * ((if b = c then 1 / cB s b - 1e-7 * vol s b else 0) + ∑ j ∈ range (nz s), Zb s j b * Zb s j c - GB s b c) else 0) b j * y j = ∑ j ∈ range (b + 1), tw b j * (y b * ((if b = j then 1 / cB s b - 1e-7 * vol s b else 0) + ∑ j_1 ∈ range (nz s), Zb s j_1 b * Zb s j_1 j - GB s b j) * y j)
      symm; refine sum_subset_zero_on_sdiff (range_mono (Fa hb)) (fun c hc => ?_) fun c hc => ?_
      --> c : ℕ;  hc : c ∈ range (nb s) \ range (b + 1)  ⊢ y b * … b c * y c = 0
      · simp only [if_neg (mt mem_range.2 (mem_sdiff.1 hc).2)]; /-> ⊢ y b * 0 * y c = 0 -/ ring
      --> c : ℕ;  hc : c ∈ range (b + 1)
      --> ⊢ tw b c * (y b * … * y c) = y b * (fun b c => if c < b + 1 then tw b c * ((if b = c then 1 / cB s b - 1e-7 * vol s b else 0) + ∑ j ∈ range (nz s), Zb s j b * Zb s j c - GB s b c) else 0) b c * y c
      · simp only [if_pos (Fa hc)]; /-> ⊢ … = y b * (tw b c * …) * y c -/ ring
    --> ⊢ ∀ (i j : ℕ), y i * ((if i = j then 1 / cB s i - 1e-7 * vol s i else 0) + ∑ j_1 ∈ range (nz s), Zb s j_1 i * Zb s j_1 j - GB s i j) * y j = y j * ((if j = i then 1 / cB s j - 1e-7 * vol s j else 0) + ∑ j_1 ∈ range (nz s), Zb s j_1 j * Zb s j_1 i - GB s j i) * y i
    · intro b c; by_cases e : b = c; /-> b c : ℕ;  e : b = c  ⊢ y b * ((if b = c then 1 / cB s b - 1e-7 * vol s b else 0) + ∑ j ∈ range (nz s), Zb s j b * Zb s j c - GB s b c) * y c = y c * ((if c = b then 1 / cB s c - 1e-7 * vol s c else 0) + ∑ j ∈ range (nz s), Zb s j c * Zb s j b - GB s c b) * y b -/ · rw [e]
      --> b c : ℕ;  e : ¬b = c
      --> ⊢ y b * ((if b = c then 1 / cB s b - 1e-7 * vol s b else 0) + ∑ j ∈ range (nz s), Zb s j b * Zb s j c - GB s b c) * y c = y c * ((if c = b then 1 / cB s c - 1e-7 * vol s c else 0) + ∑ j ∈ range (nz s), Zb s j c * Zb s j b - GB s c b) * y b
      have : GB s b c = GB s c b := sum_congr rfl fun t _ => congrArg _ (prod_congr rfl fun k _ => by simp only [HT,ev _ (X s k (hi s b k)),ev _ (X s k (lo s b k))]; ring)
      simp only [if_neg e,if_neg (Ne.symm e),this,mul_comm (Zb s _ b)]; /-> ⊢ y b * (0 + ∑ x ∈ range (nz s), Zb s x c * Zb s x b - GB s c b) * y c = y c * (0 + … - GB s c b) * y b -/ ring
  have d : qf (nb s) y (fun b c => if b = c then 1/cB s b-0.0000001*vol s b else 0) = ∑ b ∈ range (nb s), (cB s b*ip (bx s b) u^2-0.0000001*(y b^2*vol s b)) := sum_congr rfl fun b hb => by
    --> b : ℕ;  hb : b ∈ range (nb s)
    --> ⊢ ∑ j ∈ range (nb s), y b * (fun b c => if b = c then 1 / cB s b - 1e-7 * vol s b else 0) b j * y j = cB s b * ip (bx s b) u ^ 2 - 1e-7 * (y b ^ 2 * vol s b)
    have := (H.2.2.2.2.2.2.2.2.2.2.1 s hs b (Fa hb)).2.1
    --> this : 0 < cB s b
    simp only [mul_ite,ite_mul,mul_zero,zero_mul,sum_ite_eq,if_pos hb,y]; /-> ⊢ cB s b * ip (bx s b) u * (1 / cB s b - 1e-7 * vol s b) * (cB s b * ip (bx s b) u) = cB s b * ip (bx s b) u ^ 2 - 1e-7 * ((cB s b * ip (bx s b) u) ^ 2 * vol s b) -/ field_simp
  have l (j) : dt (nb s) y (Zb s j) = ip (ell s j) u := by rw [ell,ip_lc (bxn s) a.n]; /-> ⊢ dt (nb s) y (Zb s j) = ∑ i ∈ range (nb s), cB s i * Zb s j i * ip (bx s i) u -/ exact sum_congr rfl fun _ _ => by simp only [y]; /-> x✝ : x✝¹ ∈ range (nb s)  ⊢ Zb s j x✝¹ * (cB s x✝¹ * ip (bx s x✝¹) u) = cB s x✝¹ * Zb s j x✝¹ * ip (bx s x✝¹) u -/ ring
  simp only [qfb,qfa,qfs,qfm,d,l,sum_sub_distrib,← mul_sum,← pow_two] at P
  --> P : 0 ≤ ∑ x ∈ range (nb s), cB s x * ip (bx s x) u ^ 2 - 1e-7 * ∑ i ∈ range (nb s), y i ^ 2 * vol s i + ∑ x ∈ range (nz s), ip (ell s x) u ^ 2 - qf (nb s) y (GB s)
  rw [C,show ip (lc _ _ _) (lc _ _ _) = _ from (bsq H hs y).e,ip_lc (bxn s) a.n] at B
  --> B : 2 * ∑ i ∈ range (nb s), y i * ip (bx s i) u ≤ … + (1e-7 * ∑ b ∈ range (nb s), y b ^ 2 * vol s b + qf (nb s) y (GB s))
  simp only [show ∀ b, y b*ip (bx s b) u = cB s b*ip (bx s b) u^2 from fun b => by simp only [y]; ring] at B
  --> B : 2 * ∑ x ∈ range (nb s), cB s x * ip (bx s x) u ^ 2 ≤ …
  rw [QQ,kap]; /-> ⊢ 0 ≤ kin s * KK u u + (kW s + kG s) * ip u u - ip (fun x => u x * W s x) u + … -/ linarith
lemma lehm {u} (a : Sm1 u) : 0 ≤ QQ s u u+∑ i ∈ range (nz s), ip (zz s i) u^2+∑ j ∈ range 7, Gp s j*ip (ph s j) u^2 := by
  let o (i) := lc Nb (Co s i) (gg s)
  have oS (i) : Sm1 (o i) := Sm1.lc (ggS s)
  obtain ⟨x,x1,x2,x3⟩ : ∃ x, (∀ i ∈ range (nz s), dt (2*nz s+7) x (de i) = QQ s (o i) u) ∧ (∀ i ∈ range (nz s), dt (2*nz s+7) x (de (nz s+i)) = ip (ell s i) u) ∧ ∀ i ∈ range 7, dt (2*nz s+7) x (de (2*nz s+i)) = ip (ph s i) u := by
    refine ⟨fun i => if i < nz s then QQ s (o i) u else if i < 2*nz s then ip (ell s (i-nz s)) u else ip (ph s (i-2*nz s)) u,?_,?_,?_⟩ <;> intro i hi <;> have := Fa hi <;> rw [dtde (by omega)] <;> split_ifs <;> first | omega | simp
  let c (i) := dt (2*nz s+7) x (Cm s i)
  have vS : Sm1 (lc (nz s) c o) := Sm1.lc oS
  have B (i j) : QQ s (o j) (o i) = Bm s i j := by
    rw [Qc',Qlc s (ggS s) (oS j)]; refine sum_congr rfl fun p _ => congrArg _ ?_
    --> p : ℕ;  x✝ : p ∈ range Nb  ⊢ QQ s (gg s p) (o j) = HC s p j
    rw [Qc',Qlc s (ggS s) (ggS s p)]; refine sum_congr rfl fun q _ => congrArg _ ?_
    --> q : ℕ;  x✝ : q ∈ range Nb  ⊢ QQ s (gg s q) (gg s p) = Hm s p q + kap s * Sm s p q
    rw [Qg s q (ggS s p),ip,ip,(iH ..).sw.e,(iS ..).sw.e]
  have Lq (j i) : ip (o i) (ell s j) = Lm s j i := by
    rw [ipc,ell,ip_lc (bxn s) (oS i).n]; refine sum_congr rfl fun b hb => congrArg _ ?_
    --> b : ℕ;  hb : b ∈ range (nb s)  ⊢ ip (bx s b) (o i) = bO s i b
    exact (HI.l (fun p => bG H hs (Fa hb) (bap s p) (bc s p)) Nb (Co s i)).sw.e
  have r (j) (hj : j ∈ range (nz s)) : dt (2*nz s+7) x (rm s j) = ip (ell s j) fun x => u x-lc (nz s) c o x := by
    unfold rm; rw [dtb,dts,x2 j hj]
    --> ⊢ ip (ell s j) u - ∑ j_1 ∈ range (nz s), Lm s j j_1 * dt (2 * nz s + 7) x (Cm s j_1) = …
    exact ((((elln s j).ip a.n).sub (HI.l (fun i => (oS i).n.ip (elln s j)) (nz s) c)).c (fun _ => by ring) (by simp only [Lq,mul_comm (Lm ..),c])).e.symm
  have y (i) (hi : i ∈ range (nz s)) : dt (2*nz s+7) x (ym s i) = 2*QQ s (o i) u-QQ s (o i) (lc (nz s) c o) := by
    unfold ym; rw [dtb,dts,dtc,x1 i hi,Qc' s _ (lc (nz s) c o),Qlc s oS (oS i)]; /-> ⊢ 2 * QQ s (o i) u - ∑ j ∈ range (nz s), Bm s i j * dt (2 * nz s + 7) x (Cm s j) = 2 * QQ s (o i) u - ∑ i_1 ∈ range (nz s), c i_1 * QQ s (o i_1) (o i) -/ simp only [B,mul_comm (Bm ..),c]
  have z (i) (hi : i ∈ range (nz s)) : dt (2*nz s+7) x (zt s i) = ip (zz s i) u := by
    have : ip (zz s i) u = dt Nb (fun p => ip (ff s p) u) (Co s i)+dt Nb (fun p => ip (gg s p) u) (Yo s i)+dt (nb s) (fun p => ip (bx s p) u) (Po s i) :=
      ((((HI.l (fun p => (ffn s p).ip a.n) Nb (Co s i)).add (HI.l (fun p => (ggn s p).ip a.n) Nb (Yo s i))).add (HI.l (fun p => (bxn s p).ip a.n) (nb s) (Po s i))).c (fun _ => by rw [zz]; ring) rfl).e
    have e (j) (hj : j ∈ range 7) : ∑ r ∈ range 11, cf s j r*dt Nb (fun p => ip (gg s p) u) (de (11*j+r)) = ip (ph s j) u := by
      rw [ph,ip_lc (fun _ => ggn _ _) a.n]; /-> ⊢ … = ∑ i ∈ range 11, cf s j i * ip (gg s (11 * j + i)) u -/ exact sum_congr rfl fun r hr => by rw [dtde (by have := H.2.2.2.2.2.2.2.2.2.2.2.2.2.2.1.1; have := Fa hj; have := Fa hr; /-> r : ℕ;  hr : r ∈ range 11;  this✝¹ : 77 ≤ Nb;  this✝ : j < 7;  this : r < 11  ⊢ 11 * j + r < Nb -/ omega)]
    rw [this]; unfold zt zm Yo Po
    simp only [dta,dts,dtc,x1 i hi]
    simp +contextual only [x2,x3,e]
    --> ⊢ QQ s (o i) u + ∑ x ∈ range (nz s), Zm s i (nz s + x) * ip (ell s x) u + ∑ x ∈ range 7, Zm s i (2 * nz s + x) * ip (ph s x) u = dt Nb (fun p => ip (ff s p) u) (Co s i) + (kap s * dt Nb (fun p => ip (gg s p) u) (Co s i) + ∑ x ∈ range 7, Zm s i (2 * nz s + x) * ip (ph s x) u) + ∑ j ∈ range (nz s), Zm s i (nz s + j) * dt (nb s) (fun p => ip (bx s p) u) fun a => cB s a * Zb s j a
    simp only [o,Qlc s (ggS s) a,Qg s _ a,ell,ip_lc (bxn s) a.n,dt,mul_add,sum_add_distrib,mul_left_comm _ (kap s),← mul_sum]; /-> ⊢ ∑ x ∈ range Nb, Co s i x * ip (ff s x) u + kap s * ∑ i_1 ∈ range Nb, Co s i i_1 * ip (gg s i_1) u + ∑ x ∈ range (nz s), Zm s i (nz s + x) * ∑ i ∈ range (nb s), cB s i * Zb s x i * ip (bx s i) u + … = ∑ x ∈ range Nb, Co s i x * ip (ff s x) u + (kap s * ∑ x ∈ range Nb, Co s i x * ip (gg s x) u + …) + ∑ x ∈ range (nz s), Zm s i (nz s + x) * ∑ i ∈ range (nb s), cB s i * Zb s x i * ip (bx s i) u -/ ring
  have P : 0 ≤ qf _ x _ := H.2.2.2.2.2.2.2.2.2.2.2.2.2.1 s hs x
  --> P : 0 ≤ qf (2 * nz s + 7) x fun a b => ∑ i ∈ range (nz s), (Cm s i a * ym s i b - rm s i a * rm s i b + zt s i a * zt s i b) + ∑ j ∈ range 7, Gp s j * (de (2 * nz s + j) a * de (2 * nz s + j) b)
  simp only [qfa,qfs,qfb,qfc,qfm] at P
  --> P : 0 ≤ ∑ x_1 ∈ range (nz s), (dt (2 * nz s + 7) x (Cm s x_1) * dt (2 * nz s + 7) x (ym s x_1) - dt (2 * nz s + 7) x (rm s x_1) * dt (2 * nz s + 7) x (rm s x_1) + dt (2 * nz s + 7) x (zt s x_1) * dt (2 * nz s + 7) x (zt s x_1)) + ∑ x_1 ∈ range 7, Gp s x_1 * (dt (2 * nz s + 7) x (de (2 * nz s + x_1)) * dt (2 * nz s + 7) x (de (2 * nz s + x_1)))
  simp +contextual only [r,y,z,x3] at P
  --> P : 0 ≤ ∑ x_1 ∈ range (nz s), ((dt (2 * nz s + 7) x (Cm s x_1) * (2 * QQ s (o x_1) u - QQ s (o x_1) (lc (nz s) c o)) - (ip (ell s x_1) fun x => u x - lc (nz s) c o x) * ip (ell s x_1) fun x => u x - lc (nz s) c o x) + ip (zz s x_1) u * ip (zz s x_1) u) + ∑ x ∈ range 7, Gp s x * (ip (ph s x) u * ip (ph s x) u)
  have C := crude H hs (a.sub vS)
  --> C : 0 ≤ (QQ s (fun x => u x - lc (nz s) c o x) fun x => u x - lc (nz s) c o x) + ∑ j ∈ range (nz s), (ip (ell s j) fun x => u x - lc (nz s) c o x) ^ 2
  rw [← (QI s (a.sub vS) (a.sub vS)).e,((((QI s a a).sub ((QI s vS a).cm 2)).add (QI s vS vS)).c (fun x => by simp only [Dsub a vS,Fin.sum_univ_three]; ring) rfl).e,Qlc s oS a,Qlc s oS vS] at C
  --> C : 0 ≤ QQ s u u - 2 * ∑ i ∈ range (nz s), c i * QQ s (o i) u + ∑ i ∈ range (nz s), c i * QQ s (o i) (lc (nz s) c o) + …
  simp only [sum_add_distrib,sum_sub_distrib,mul_sub,mul_left_comm _ (2:ℝ),← mul_sum,← pow_two] at P
  --> P : 0 ≤ 2 * ∑ i ∈ range (nz s), dt (2 * nz s + 7) x (Cm s i) * QQ s (o i) u - ∑ x_1 ∈ range (nz s), dt (2 * nz s + 7) x (Cm s x_1) * QQ s (o x_1) (lc (nz s) c o) - ∑ x ∈ range (nz s), (ip (ell s x) fun x => u x - lc (nz s) c o x) ^ 2 + ∑ x ∈ range (nz s), ip (zz s x) u ^ 2 + ∑ x ∈ range 7, Gp s x * ip (ph s x) u ^ 2
  linarith
lemma trace : ∑ i ∈ range (nz s), ip (zz s i) (zz s i) ≤ TR s := by
  let M (p q) := ∫ x, gg s p x*gg s q x*(W s x*W s x)
  let e (p q) := kin s^2*ovll (ba s p) (ba s q) (bd s p q)-2*kin s*LW s p q
  have E (p q) : HI (fun x => (kin s*gl s p x)*(kin s*gl s q x-2*(gg s q x*W s x))) (e p q) :=
    (((iLL (pap s p q) (v3 (bc s p)) (v3 (bc s q))).cm (kin s^2)).sub ((HI.l (fun k => (iLG (add_pos (bap s p) (uap s q k)) (v3 (bc s p)) (v3 (uc s q k))).sw) Nw (uw s q)).cm (2*kin s))).c (fun x => by rw [← gWe]; unfold gl; ring) (by simp only [e,LW,bd,ud,d3])
  have MI (p q) : HI (fun x => (gg s p x*W s x)*(gg s q x*W s x)) (M p q) := (((ggn s p).mul (ggn s q)).ip ((Wn s).mul (Wn s))).c (fun _ => by ring) rfl
  have Z (i) : ip (zz s i) (zz s i) = _ := ((((((HI.ll MI Nb Nb (Co s i) (Co s i)).add (((HI.ll E Nb Nb (Co s i) (Co s i)).add ((HI.ll (iH s) Nb Nb (Yo s i) (Co s i)).cm 2)).add (HI.ll (iS s) Nb Nb (Yo s i) (Yo s i)))).add
    (((HI.ll (fun p b => (ffn s p).ip (bxn s b)) Nb (nb s) (Co s i) (Po s i)).add (HI.ll (fun p b => (ggn s p).ip (bxn s b)) Nb (nb s) (Yo s i) (Po s i))).cm 2)).add (bsq H hs (Po s i)))).c (fun x => by
      --> i : ℕ;  x : Space  ⊢ (long)
      simp only [zz,lc,ff,mul_sub (Co ..),sum_sub_distrib,mul_left_comm (Co ..) 2,← mul_sum]; ring) rfl).e
  simp only [Z,sum_add_distrib,← mul_sum,tr3]
  refine add_le_add_left (add_le_add (add_le_add ?_ (le_of_eq ?_)) (le_of_eq (congrArg _ ?_))) _
  --> ⊢ ∑ p ∈ range Nb, ∑ q ∈ range Nb, (∑ i ∈ range (nz s), Co s i p * Co s i q) * M p q ≤ TA s
  · rw [tri _ _ fun p q => by simp only [M,mul_comm (Co s _ p),mul_comm (gg s p _)]]
    --> ⊢ ∑ i ∈ range Nb, ∑ j ∈ range (i + 1), tw i j * ((∑ i_1 ∈ range (nz s), Co s i_1 i * Co s i_1 j) * M i j) ≤ TA s
    have tw0 (p q) : 0 ≤ tw p q := by unfold tw; /-> ⊢ 0 ≤ ↑(if q = p then 1 else 2) -/ positivity
    refine sum_le_sum fun p _ => sum_le_sum fun q _ => mul_le_mul_of_nonneg_left ?_ (tw0 ..)
    --> p : ℕ;  x✝¹ : p ∈ range Nb;  q : ℕ;  x✝ : q ∈ range (p + 1)
    --> ⊢ (∑ i ∈ range (nz s), Co s i p * Co s i q) * M p q ≤ pk s p q * (DD s p q * WW s p q + |DD s p q| * (p32 (π / pa s p q) * qd s (kq s p q)))
    have : M p q = _ := (((HI.sum (range Nw) fun k => HI.sum (range (k+1)) fun l => (iGG (add_pos (pap s p q) (qap s k l)) (v3 (pc s p q)) (v3 (qc s k l))).cm (qw s k l)).cm (pk s p q)).c (fun x => by rw [gg2,W2e]; simp only [mul_sum]; congr! 2; ring) rfl).e
    --> this : M p q = pk s p q * ∑ i ∈ range Nw, ∑ i_1 ∈ range (i + 1), qw s i i_1 * ov (pa s p q) (qa s i i_1) (‖v3 (pc s p q) - v3 (qc s i i_1)‖ ^ 2)
    rw [this,← DD,mul_left_comm]; refine mul_le_mul_of_nonneg_left ?_ (exp_pos _).le
    --> ⊢ DD s p q * ∑ i ∈ range Nw, ∑ i_1 ∈ range (i + 1), qw s i i_1 * ov (pa s p q) (qa s i i_1) (‖v3 (pc s p q) - v3 (qc s i i_1)‖ ^ 2) ≤ DD s p q * WW s p q + …
    simp only [WW,qd,d3,mul_sum,← sum_add_distrib]
    --> ⊢ ∑ x ∈ range Nw, ∑ i ∈ range (x + 1), DD s p q * (qw s x i * ov (pa s p q) (qa s x i) (‖v3 (pc s p q) - v3 (qc s x i)‖ ^ 2)) ≤ ∑ x ∈ range Nw, ∑ x_1 ∈ range (x + 1), ((DD s p q * if kq s p q = 1 ∧ kw s x x_1 = 1 then qw s x x_1 * ov (pa s p q) (qa s x x_1) (‖v3 (pc s p q) - v3 (qc s x x_1)‖ ^ 2) else 0) + |DD s p q| * (p32 (π / pa s p q) * if kq s p q = 1 ∧ kw s x x_1 = 1 then 0 else qw s x x_1))
    refine sum_le_sum fun k _ => sum_le_sum fun l _ => ?_
    --> k : ℕ;  x✝¹ : k ∈ range Nw;  l : ℕ;  x✝ : l ∈ range (k + 1)
    --> ⊢ DD s p q * (qw s k l * ov (pa s p q) (qa s k l) (‖v3 (pc s p q) - v3 (qc s k l)‖ ^ 2)) ≤ (DD s p q * if kq s p q = 1 ∧ kw s k l = 1 then qw s k l * ov (pa s p q) (qa s k l) (‖v3 (pc s p q) - v3 (qc s k l)‖ ^ 2) else 0) + |DD s p q| * (p32 (π / pa s p q) * if kq s p q = 1 ∧ kw s k l = 1 then 0 else qw s k l)
    split_ifs; /-> h✝ : kq s p q = 1 ∧ kw s k l = 1  ⊢ … ≤ DD s p q * (qw s k l * …) + |DD s p q| * (p32 (π / pa s p q) * 0) -/ · simp
    --> h✝ : ¬(kq s p q = 1 ∧ kw s k l = 1)
    --> ⊢ … ≤ DD s p q * 0 + |DD s p q| * (p32 (π / pa s p q) * qw s k l)
    have := pap s p q; have := qap s k l
    --> this✝ : 0 < pa s p q;  this : 0 < qa s k l
    have : 0 ≤ qw s k l := mul_nonneg (tw0 ..) (mul_nonneg (mul_nonneg (ww0 ..) (ww0 ..)) (exp_pos _).le)
    rw [mul_zero,zero_add,mul_comm (qw ..)]
    --> ⊢ DD s p q * (… * qw s k l) ≤ …
    refine mul_le_mul (le_abs_self _) (mul_le_mul_of_nonneg_right ?_ this) (by unfold ov p32 kk; positivity) (abs_nonneg _)
    --> ⊢ ov (pa s p q) (qa s k l) (‖v3 (pc s p q) - v3 (qc s k l)‖ ^ 2) ≤ p32 (π / pa s p q)
    refine (mul_le_of_le_one_right (p32p (by positivity)).le (G1 (by positivity) ..)).trans ?_
    --> ⊢ p32 (π / (pa s p q + qa s k l)) ≤ p32 (π / pa s p q)
    unfold p32; /-> ⊢ π / (pa s p q + qa s k l) * √(π / (pa s p q + qa s k l)) ≤ π / pa s p q * √(π / pa s p q) -/ gcongr <;> linarith
  --> ⊢ ∑ p ∈ range Nb, ∑ q ∈ range Nb, (∑ i ∈ range (nz s), Co s i p * Co s i q) * e p q + 2 * ∑ p ∈ range Nb, ∑ q ∈ range Nb, (∑ i ∈ range (nz s), Yo s i p * Co s i q) * Hm s p q + ∑ p ∈ range Nb, ∑ q ∈ range Nb, (∑ i ∈ range (nz s), Yo s i p * Yo s i q) * Sm s p q = TB s
  · simp only [TB,DD,e,sum_add_distrib,← mul_sum,mul_comm (Co ..) (Yo ..)]
  --> ⊢ ∑ p ∈ range Nb, ∑ q ∈ range (nb s), (∑ i ∈ range (nz s), Co s i p * Po s i q) * ip (ff s p) (bx s q) + ∑ p ∈ range Nb, ∑ q ∈ range (nb s), (∑ i ∈ range (nz s), Yo s i p * Po s i q) * ip (gg s p) (bx s q) = ∑ p ∈ range Nb, TC s p
  · simp only [← sum_add_distrib]
    --> ⊢ ∑ x ∈ range Nb, ∑ x_1 ∈ range (nb s), ((∑ i ∈ range (nz s), Co s i x * Po s i x_1) * ip (ff s x) (bx s x_1) + (∑ i ∈ range (nz s), Yo s i x * Po s i x_1) * ip (gg s x) (bx s x_1)) = ∑ p ∈ range Nb, TC s p
    refine sum_congr rfl fun p _ => sum_congr rfl fun b hb => ?_
    --> p : ℕ;  x✝ : p ∈ range Nb;  b : ℕ;  hb : b ∈ range (nb s)  ⊢ (long)
    congr 2
    --> ⊢ ip (ff s p) (bx s b) = kin s * bL s p b - ∑ k ∈ range Nw, uw s p k * ∏ x ∈ range 3, ((fun k x i => E1 (ua s p k) (X s x i - uc s p k x)) k x (hi s b x) - (fun k x i => E1 (ua s p k) (X s x i - uc s p k x)) k x (lo s b x))
    · exact ((((bLi H hs (Fa hb) p).cm (kin s)).sub (HI.l (fun k => bG H hs (Fa hb) (uap s p k) (uc s p k)) Nw (uw s p))).c (fun x => by rw [← gWe,ff]; ring) rfl).e
    --> ⊢ ip (gg s p) (bx s b) = bS s p b
    · exact (bG H hs (Fa hb) (bap s p) (bc s p)).e
end
open Function
def RC (f g : Space → ℝ) := ∫ x, f x*pot g x
section
variable {n : ℕ}
lemma HI.pr {f : Fin n → Space → ℝ} {a : Fin n → ℝ} (h : ∀ k, HI (f k) (a k)) : HI (fun X : Cf n => ∏ k, f k (X k)) (∏ k, a k) :=
  ⟨Integrable.fintype_prod fun k => (h k).i,by simp only [integral_fintype_prod_volume_eq_prod,(h _).e]⟩
lemma pe1 (i : Fin n) (f : Fin n → ℝ) : ∏ l, f l = f i*∏ l ∈ univ.erase i, f l := (mul_prod_erase _ _ (mem_univ _)).symm
lemma pe2 {i j : Fin n} (e : i ≠ j) (f : Fin n → ℝ) : ∏ l, f l = f i*f j*∏ l ∈ (univ.erase i).erase j, f l := by rw [mul_assoc,mul_prod_erase _ _ (by simp [e.symm]),← pe1]
lemma pr1 {f : Fin n → Space → ℝ} {a : Fin n → ℝ} (h : ∀ k, HI (f k) (a k)) (i) {g : Space → ℝ} {b} (k : HI g b) : HI (fun X : Cf n => g (X i)*∏ l ∈ univ.erase i, f l (X l)) (b*∏ l ∈ univ.erase i, a l) := by
  refine (HI.pr (f := fun l => if l = i then g else f l) (a := fun l => if l = i then b else a l) fun l => by split_ifs; exacts [k,h l]).c (fun X => ?_) ?_ <;> rw [pe1 i,if_pos rfl] <;> congr 1 <;> exact prod_congr rfl (by simp +contextual)
lemma pr2 {f : Fin (n+1) → Space → ℝ} (h : ∀ k, Nc (f k)) {i j} (e : i ≠ j) : HI (fun X : Cf (n+1) => 1/‖X i-X j‖*∏ l, f l (X l)) (RC (f i) (f j)*∏ l ∈ (univ.erase i).erase j, ∫ x, f l x) := by
  have I := HI.of ((Nc.pr h).ee i j)
  --> I : HI (fun X => 1 / ‖X i - X j‖ * ∏ i, f i (X i)) (∫ (x : Cf (n + 1)), 1 / ‖x i - x j‖ * ∏ i, f i (x i))
  have A := I.two e (fun y z => f i y*(1/‖z-y‖*f j z)) (fun X => ∏ l ∈ (univ.erase i).erase j, f l (X l)) (fun X y z => by
    --> X : Fin (n + 1) → Space;  y z : Space
    --> ⊢ 1 / ‖update (update X i y) j z i - update (update X i y) j z j‖ * ∏ i_1, f i_1 (update (update X i y) j z i_1) = f i y * (1 / ‖z - y‖ * f j z) * ∏ l ∈ (univ.erase i).erase j, f l (X l)
    rw [pe2 e,prod_congr (g := fun l => f l (X l)) rfl (by simp +contextual)]; simp only [update_self,update_of_ne e,norm_sub_rev z]; ring) (c := RC (f i) (f j)) (by simp only [integral_const_mul]; /-> ⊢ ∫ (y : Space), f i y * ∫ (a : Space), 1 / ‖a - y‖ * f j a = RC (f i) (f j) -/ rfl)
  --> A : HI (fun X => RC (f i) (f j) * (rho (X i) * rho (X j) * ∏ l ∈ (univ.erase i).erase j, f l (X l))) (∫ (x : Cf (n + 1)), 1 / ‖x i - x j‖ * ∏ i, f i (x i))
  refine ⟨I.i,A.e.symm.trans (HI.cm ?_ _).e⟩
  --> ⊢ HI (fun x => rho (x i) * rho (x j) * ∏ l ∈ (univ.erase i).erase j, f l (x l)) (∏ l ∈ (univ.erase i).erase j, ∫ (x : Space), f l x)
  refine (HI.pr (f := fun l => if l = i ∨ l = j then rho else f l) (a := fun l => if l = i ∨ l = j then 1 else ∫ x, f l x) fun l => by split_ifs; exacts [rho1,(h l).hi]).c (fun X => ?_) ?_ <;> rw [pe2 e] <;> simp only [true_or,or_true,if_true,one_mul]
  --> X : Cf (n + 1)
  --> ⊢ rho (X i) * rho (X j) * ∏ l ∈ (univ.erase i).erase j, f l (X l) = rho (X i) * rho (X j) * ∏ l ∈ (univ.erase i).erase j, (if l = i ∨ l = j then rho else f l) (X l)
  · congr 1; /-> ⊢ ∏ l ∈ (univ.erase i).erase j, f l (X l) = ∏ l ∈ (univ.erase i).erase j, (if l = i ∨ l = j then rho else f l) (X l) -/ exact prod_congr rfl (by simp +contextual)
  --> ⊢ ∏ l ∈ (univ.erase i).erase j, ∫ (x : Space), f l x = ∏ l ∈ (univ.erase i).erase j, if l = i ∨ l = j then 1 else ∫ (x : Space), f l x
  · exact prod_congr rfl (by simp +contextual)
def SG (n : ℕ) : Finset (Equiv.Perm (Fin n)) := {σ | ∀ i, (σ i).val < 27 ↔ i.val < 27}
lemma SGm {σ} : σ ∈ SG n ↔ ∀ i, (σ i).val < 27 ↔ i.val < 27 := by simp [SG]
attribute [irreducible] SG
def sg (σ : Equiv.Perm (Fin n)) : ℝ := (σ.sign:ℤ)
lemma sg2 (σ : Equiv.Perm (Fin n)) : sg σ*sg σ = 1 := by rcases Int.units_eq_one_or σ.sign with h|h <;> simp [sg,h]
lemma sgs (σ) {i j : Fin n} (e : i ≠ j) : sg (σ*Equiv.swap i j) = -sg σ := by simp [sg,e]
lemma SGs {σ} (h : σ ∈ SG n) (i j : Fin n) : σ*Equiv.swap i j ∈ SG n ↔ (i.val < 27 ↔ j.val < 27) := by
  simp only [SGm,Equiv.Perm.mul_apply,SGm.1 h]
  --> ⊢ (∀ (i_1 : Fin n), ↑((Equiv.swap i j) i_1) < 27 ↔ ↑i_1 < 27) ↔ (↑i < 27 ↔ ↑j < 27)
  exact ⟨fun h => by simpa using h j,fun h l => by grind⟩
lemma pm1 {σ τ : Equiv.Perm (Fin n)} {i} (h : ∀ l, l ≠ i → σ l = τ l) : τ = σ := by
  refine Equiv.ext fun l => ?_
  obtain ⟨k,e⟩ := σ.surjective (τ i)
  have := h k; have := h l; have := @Equiv.injective _ _ τ k i; grind
lemma pm2 {σ τ : Equiv.Perm (Fin n)} {i j} (h : ∀ l, l ≠ j → l ≠ i → σ l = τ l) : τ = σ ∨ τ = σ*Equiv.swap i j := by
  obtain ⟨k,e⟩ := σ.surjective (τ j)
  have := h k; have := @Equiv.injective _ _ τ k j
  by_cases q : k = j
  · left; exact pm1 (i:=i) (by grind)
  · right; exact pm1 (i:=i) fun l hl => by rw [Equiv.Perm.mul_apply]; have := h l; grind
def Sl (φ : Fin n → Space → ℝ) (X : Cf n) := ∑ σ ∈ SG n, sg σ*∏ l, φ (σ l) (X l)
def S1 (φ f : Fin n → Space → ℝ) (i : Fin n) (X : Cf n) := ∑ σ ∈ SG n, sg σ*(f (σ i) (X i)*∏ l ∈ univ.erase i, φ (σ l) (X l))
lemma Sl1 (φ i) (X : Cf n) : Sl φ X = S1 φ φ i X := by simp only [Sl,S1,pe1 i]
lemma SlP (φ : Fin n → Space → ℝ) : Pauli 27 (Sl φ) := fun i j e s X => by
  --> ⊢ Sl φ (X ∘ ⇑(Equiv.swap i j)) = -Sl φ X
  rw [Sl,Sl,← sum_neg_distrib]
  --> ⊢ ∑ σ ∈ SG n, sg σ * ∏ l, φ (σ l) ((X ∘ ⇑(Equiv.swap i j)) l) = ∑ x ∈ SG n, -(sg x * ∏ l, φ (x l) (X l))
  refine sum_equiv (Equiv.mulRight (Equiv.swap i j)) (fun σ => ⟨fun h => (SGs h i j).2 s,fun h => by simpa using (SGs h i j).2 s⟩) fun σ _ => ?_
  --> σ : Equiv.Perm (Fin n);  x✝ : σ ∈ SG n
  --> ⊢ … = -(sg ((Equiv.mulRight (Equiv.swap i j)) σ) * ∏ l, φ (((Equiv.mulRight (Equiv.swap i j)) σ) l) (X l))
  rw [← Equiv.prod_comp (Equiv.swap i j)]; /-> ⊢ sg σ * ∏ i_1, φ (σ ((Equiv.swap i j) i_1)) ((X ∘ ⇑(Equiv.swap i j)) ((Equiv.swap i j) i_1)) = … -/ simp [sgs σ e]
lemma cut {F : Cf (n+1) → ℝ} (c : ContDiff ℝ (⊤:ℕ∞) F) (a : As F) (d : ∀ i k, Nc (DI i k F)) {N E m : ℝ} (p : 0 < N) (hN : HI (fun X => F X^2) N)
    (hE : HI (fun X => kinetic (fun _ => 1) F X+(molecule (n+1) 27 nuclei).potential X*F X^2) E) (l : E/N < m) : ∃ ψ, (molecule (n+1) 27 nuclei).IsState ψ ∧ (molecule (n+1) 27 nuclei).energy ψ < m := by
  obtain ⟨χ,χc,χs,χ0,χp⟩ : ∃ χ : Cf (n+1) → ℝ, ContDiff ℝ (⊤:ℕ∞) χ ∧ HasCompactSupport χ ∧ χ 0 = 1 ∧ ∀ (σ : Equiv.Perm (Fin (n+1))) X, χ (X ∘ σ) = χ X := by
    let b : ContDiffBump (0:Space) := default
    refine ⟨fun X => ∏ i, b (X i),contDiff_prod fun i _ => b.contDiff.comp (by fun_prop),.intro (isCompact_univ_pi fun _ => b.hasCompactSupport) fun X h => ?_,by simp [b.one_of_mem_closedBall (Metric.mem_closedBall_self b.rIn_pos.le)],fun σ X => Equiv.prod_comp σ fun i => b (X i)⟩
    --> X : Cf (n + 1);  h : X ∉ Set.univ.pi fun x => tsupport ↑b  ⊢ ∏ i, ↑b (X i) = 0
    obtain ⟨i,h⟩ := not_forall.1 (mt Set.mem_univ_pi.2 h)
    --> i : Fin (n + 1);  h : X i ∉ tsupport ↑b
    exact prod_eq_zero (mem_univ i) (image_eq_zero_of_notMem_tsupport h)
  have T {g f : Cf (n+1) → ℝ} (b : Nc g) (c : Continuous g) (i : Integrable f) (s : ℝ) : HI (fun X => g (s • X)*f X) (∫ X, g (s • X)*f X) := .of (i.bdd_mul (f := fun X => g (s • X)) (by fun_prop) (.of_forall fun _ => b.bd.2.choose_spec _))
  have C {g f : Cf (n+1) → ℝ} (b : Nc g) (c : Continuous g) (i : Integrable f) : Continuous fun s : ℝ => ∫ X, g (s • X)*f X := by
    obtain ⟨B,h⟩ := b.bd.2
    --> B : ℝ;  h : ∀ (x : Cf (n + 1)), |g x| ≤ B
    exact continuous_of_dominated (fun s => (T b c i s).i.1) (fun s => .of_forall fun X => by rw [norm_mul]; exact mul_le_mul_of_nonneg_right (h _) (norm_nonneg _)) (i.norm.const_mul B) (.of_forall (by intro; /-> x✝ : Cf (n + 1)  ⊢ Continuous fun x => g (x • x✝) * f x✝ -/ fun_prop))
  have c0 := χc.continuous
  --> c0 : Continuous χ
  have n0 := Nc.cs envnc c0 χs
  --> n0 : Nc χ
  have c1 (i k) : Continuous (DI i k χ) := (χc.continuous_fderiv (by simp)).clm_apply continuous_const
  have n1 := DIn χc χs
  --> n1 : ∀ (i : Fin (n + 1)) (k : Fin 3), Nc (DI i k χ)
  let ψ (t s : ℝ) (X) := t*(χ (s • X)*F X)
  have dψ (t s i k X) : DI i k (ψ t s) X = t*(χ (s • X)*DI i k F X+s*DI i k χ (s • X)*F X) := by
    rw [DI,HasFDerivAt.fderiv (f := ψ t s) ((((χc.differentiable (by simp) _).hasFDerivAt.comp X ((hasFDerivAt_id X).const_smul s)).mul (c.differentiable (by simp) X).hasFDerivAt).const_mul t)]
    --> ⊢ (t • ((χ ∘ (s • id)) X • fderiv ℝ F X + F X • fderiv ℝ χ ((s • id) X) ∘SL (s • ContinuousLinearMap.id ℝ (Cf (n + 1))))) (Pi.single i (EuclideanSpace.single k 1)) = …
    simp [DI]; /-> ⊢ t * (χ (s • X) * (fderiv ℝ F X) …) + t * (F X * (s * (fderiv ℝ χ (s • X)) (Pi.single i (EuclideanSpace.single k 1)))) = t * (χ (s • X) * (fderiv ℝ F X) (Pi.single i (EuclideanSpace.single k 1)) + s * (fderiv ℝ χ (s • X)) (Pi.single i (EuclideanSpace.single k 1)) * F X) -/ ring_nf
  obtain ⟨e,ec,e0,ee⟩ : ∃ e : ℝ → ℝ, Continuous e ∧ e 0 = E ∧ ∀ t s, (molecule (n+1) 27 nuclei).energy (ψ t s) = t^2*e s := by
    refine ⟨_,(C n0.sq (c0.fun_pow 2) hE.i).fun_add (continuous_finset_sum univ fun i _ => continuous_finset_sum univ fun k _ => (continuous_id'.fun_mul (C (n0.mul (n1 i k)) (c0.fun_mul (c1 i k)) (a.n.mul (d i k)).int)).fun_add (((continuous_pow 2).div_const 2).fun_mul (C (n1 i k).sq ((c1 i k).fun_pow 2) hN.i))),by simp [χ0,hE.e],fun t s => ?_⟩
    --> t s : ℝ
    --> ⊢ … = t ^ 2 * ((∫ (X : Cf (n + 1)), χ (s • X) ^ 2 * (kinetic (fun x => 1) F X + (molecule (n + 1) 27 nuclei).potential X * F X ^ 2)) + ∑ i, ∑ i_1, ((s * ∫ (X : Cf (n + 1)), χ (s • X) * DI i i_1 χ (s • X) * (F X * DI i i_1 F X)) + s ^ 2 / 2 * ∫ (X : Cf (n + 1)), DI i i_1 χ (s • X) ^ 2 * F X ^ 2))
    refine ((((T n0.sq (c0.fun_pow 2) hE.i s).add (HI.sum univ fun i => HI.sum univ fun k => ((T (n0.mul (n1 i k)) (c0.fun_mul (c1 i k)) (a.n.mul (d i k)).int s).cm s).add ((T (n1 i k).sq ((c1 i k).fun_pow 2) hN.i s).cm (s^2/2)))).cm (t^2)).c (fun X => ?_) rfl).e
    --> X : Cf (n + 1)
    --> ⊢ kinetic (molecule (n + 1) 27 nuclei).mass (ψ t s) X + … * ψ t s X ^ 2 = t ^ 2 * (χ (s • X) ^ 2 * (kinetic (fun x => 1) F X + (molecule (n + 1) 27 nuclei).potential X * F X ^ 2) + ∑ i, ∑ i_1, (s * (χ (s • X) * DI i i_1 χ (s • X) * (F X * DI i i_1 F X)) + s ^ 2 / 2 * (DI i i_1 χ (s • X) ^ 2 * F X ^ 2)))
    change kinetic (fun _ => 1) _ X+_ = _
    --> ⊢ kinetic (fun x => 1) (ψ t s) X + … = …
    rw [mul_add (χ _^2),add_right_comm,mul_add (t^2)]; congr 1
    --> ⊢ kinetic (fun x => 1) (ψ t s) X = t ^ 2 * (χ (s • X) ^ 2 * kinetic (fun x => 1) F X + …)
    · simp only [kine,dψ,mul_sum,← sum_add_distrib]; congr! 2; /-> x✝¹ : Fin (n + 1);  a✝¹ : x✝¹ ∈ univ;  x✝ : Fin 3;  a✝ : x✝ ∈ univ  ⊢ 1 / 2 * (t * (χ (s • X) * DI x✝¹ x✝ F X + s * DI x✝¹ x✝ χ (s • X) * F X) * (t * (χ (s • X) * DI x✝¹ x✝ F X + s * DI x✝¹ x✝ χ (s • X) * F X))) = t ^ 2 * (χ (s • X) ^ 2 * (1 / 2 * (DI x✝¹ x✝ F X * DI x✝¹ x✝ F X)) + (s * (χ (s • X) * DI x✝¹ x✝ χ (s • X) * (F X * DI x✝¹ x✝ F X)) + s ^ 2 / 2 * (DI x✝¹ x✝ χ (s • X) ^ 2 * F X ^ 2))) -/ ring
    --> ⊢ … = t ^ 2 * (χ (s • X) ^ 2 * (… * F X ^ 2))
    · simp only [ψ]; /-> ⊢ … * (t * (χ (s • X) * F X)) ^ 2 = … -/ ring
  have nc := (C n0.sq (c0.fun_pow 2) hN.i).tendsto' 0 N (by simp [χ0,hN.e])
  --> nc : Filter.Tendsto (fun s => ∫ (X : Cf (n + 1)), χ (s • X) ^ 2 * F X ^ 2) (nhds 0) (nhds N)
  obtain ⟨s,⟨h1,h2⟩,h3⟩ := ((((nc.eventually_const_lt p).and (((ec.tendsto' 0 E e0).div nc p.ne').eventually_lt_const l)).filter_mono (nhdsWithin_le_nhds (s := {0}ᶜ))).and self_mem_nhdsWithin).exists
  --> s : ℝ;  h3 : s ∉ {0};  h1 : 0 < ∫ (X : Cf (n + 1)), χ (s • X) ^ 2 * F X ^ 2
  --> h2 : (e / fun s => ∫ (X : Cf (n + 1)), χ (s • X) ^ 2 * F X ^ 2) s < m
  refine ⟨ψ (√(∫ X, χ (s • X)^2*F X^2))⁻¹ s,⟨by fun_prop,(χs.comp_smul h3).mul_right.mul_left,fun i j e q X => ?_,?_⟩,?_⟩
  --> ec : Continuous e✝;  e0 : e✝ 0 = E
  --> ee : ∀ (t s : ℝ), (molecule (n + 1) 27 nuclei).energy (ψ t s) = t ^ 2 * e✝ s
  --> h2 : (e✝ / fun s => ∫ (X : Cf (n + 1)), χ (s • X) ^ 2 * F X ^ 2) s < m;  i j : Fin (n + 1);  e : i ≠ j
  --> q : ↑i < 27 ↔ ↑j < 27;  X : Fin (n + 1) → Space
  --> ⊢ ψ (√(∫ (X : Cf (n + 1)), χ (s • X) ^ 2 * F X ^ 2))⁻¹ s (X ∘ ⇑(Equiv.swap i j)) = -ψ (√(∫ (X : Cf (n + 1)), χ (s • X) ^ 2 * F X ^ 2))⁻¹ s X
  · simp only [ψ,a.p i j e q,show χ (s • X ∘ Equiv.swap i j) = _ from χp _ (s • X)]; /-> ⊢ … * (χ (s • X) * -F X) = -(… * (χ (s • X) * F X)) -/ ring
  --> ⊢ ∫ (x : Fin (n + 1) → Space), ψ (√(∫ (X : Cf (n + 1)), χ (s • X) ^ 2 * F X ^ 2))⁻¹ s x ^ 2 = 1
  · simp only [ψ,mul_pow,integral_const_mul,inv_pow,sq_sqrt h1.le,inv_mul_cancel₀ h1.ne']
  --> ⊢ (molecule (n + 1) 27 nuclei).energy (ψ (√(∫ (X : Cf (n + 1)), χ (s • X) ^ 2 * F X ^ 2))⁻¹ s) < m
  · rwa [ee,inv_pow,sq_sqrt h1.le,inv_mul_eq_div]
def ex (φ : Fin n → Space → ℝ) (k l : Fin n) := RC (fun x => φ k x*φ k x) (fun x => φ l x*φ l x)-if (k.val < 27 ↔ l.val < 27) then RC (fun x => φ k x*φ l x) (fun x => φ k x*φ l x) else 0
lemma slater {φ : Fin (n+1) → Space → ℝ} (s : ∀ k, Sm1 (φ k)) (o : ∀ k l : Fin (n+1), (k.val < 27 ↔ l.val < 27) → ip (φ k) (φ l) = if k = l then 1 else 0) {m}
    (l : 1/2*∑ k, KK (φ k) (φ k)-∑ k, (∫ x, VN x*(φ k x*φ k x))+1/2*∑ k, ∑ l, ex φ k l+nuclearRepulsion nuclei < m) : ∃ ψ, (molecule (n+1) 27 nuclei).IsState ψ ∧ (molecule (n+1) 27 nuclei).energy ψ < m := by
  have N (k) := (s k).n
  --> N : ∀ (k : Fin (n + 1)), Nc (φ k)
  have P {σ τ} (a : σ ∈ SG (n+1)) (b : τ ∈ SG (n+1)) (T : Finset (Fin (n+1))) : ∏ l ∈ T, ip (φ (σ l)) (φ (τ l)) = if ∀ l ∈ T, σ l = τ l then 1 else 0 := by
    simp only [o _ _ ((SGm.1 a _).trans (SGm.1 b _).symm),prod_boole]; /-> ⊢ (if ∀ i ∈ T, σ i = τ i then 1 else 0) = if ∀ l ∈ T, σ l = τ l then 1 else 0 -/ try congr
  have A (f : Fin (n+1) → Space → ℝ) (V : Space → ℝ) (I : ∀ k l, Integrable fun x => V x*(f k x*f l x)) (i) : HI (fun X => V (X i)*(S1 φ f i X*S1 φ f i X)) (∑ σ ∈ SG (n+1), ∫ x, V x*(f (σ i) x*f (σ i) x)) := by
    refine (HI.sum (SG (n+1)) fun σ => HI.sum (SG (n+1)) fun τ => (pr1 (fun l => (N (σ l)).ip (N (τ l))) i (.of (I (σ i) (τ i)))).cm (sg σ*sg τ)).c (fun X => ?_) (sum_congr rfl fun σ a => ?_)
    --> X : Cf (n + 1)
    --> ⊢ V (X i) * (S1 φ f i X * S1 φ f i X) = ∑ i_1 ∈ SG (n + 1), ∑ i_2 ∈ SG (n + 1), sg i_1 * sg i_2 * (V (X i) * (f (i_1 i) (X i) * f (i_2 i) (X i)) * ∏ l ∈ univ.erase i, φ (i_1 l) (X l) * φ (i_2 l) (X l))
    · rw [S1,sum_mul_sum]; simp only [mul_sum,prod_mul_distrib]; congr! 2; /-> x✝¹ : Equiv.Perm (Fin (n + 1));  a✝¹ : x✝¹ ∈ SG (n + 1);  x✝ : Equiv.Perm (Fin (n + 1));  a✝ : x✝ ∈ SG (n + 1)  ⊢ V (X i) * (sg x✝¹ * (f (x✝¹ i) (X i) * ∏ l ∈ univ.erase i, φ (x✝¹ l) (X l)) * (sg x✝ * (f (x✝ i) (X i) * ∏ l ∈ univ.erase i, φ (x✝ l) (X l)))) = sg x✝¹ * sg x✝ * (V (X i) * (f (x✝¹ i) (X i) * f (x✝ i) (X i)) * ((∏ x ∈ univ.erase i, φ (x✝¹ x) (X x)) * ∏ x ∈ univ.erase i, φ (x✝ x) (X x))) -/ ring
    --> σ : Equiv.Perm (Fin (n + 1));  a : σ ∈ SG (n + 1)
    --> ⊢ … = ∑ i_1 ∈ SG (n + 1), sg σ * sg i_1 * ((∫ (x : Space), V x * (f (σ i) x * f (i_1 i) x)) * ∏ l ∈ univ.erase i, ip (φ (σ l)) (φ (i_1 l)))
    · rw [sum_eq_single_of_mem σ a,P a a,sg2]; /-> ⊢ … = 1 * ((∫ (x : Space), V x * (f (σ i) x * f (σ i) x)) * if ∀ l ∈ univ.erase i, σ l = σ l then 1 else 0) -/ · simp
      --> ⊢ ∀ b ∈ SG (n + 1), b ≠ σ → sg σ * sg b * ((∫ (x : Space), V x * (f (σ i) x * f (b i) x)) * ∏ l ∈ univ.erase i, ip (φ (σ l)) (φ (b l))) = 0
      intro τ b e; rw [P a b,if_neg fun h => e (pm1 (i:=i) (by simpa using h))]; /-> τ : Equiv.Perm (Fin (n + 1));  b : τ ∈ SG (n + 1);  e : τ ≠ σ  ⊢ sg σ * sg τ * ((∫ (x : Space), V x * (f (σ i) x * f (τ i) x)) * 0) = 0 -/ simp
  have B (i j) : HI (fun X => 1/‖X i-X j‖*(Sl φ X*Sl φ X)) (∑ σ ∈ SG (n+1), ex φ (σ i) (σ j)) := by
    by_cases e : i = j
    --> e : i = j
    · constructor <;> simp [e,ex]
    --> e : ¬i = j
    refine (HI.sum (SG (n+1)) fun σ => HI.sum (SG (n+1)) fun τ => (pr2 (fun l => (N (σ l)).mul (N (τ l))) e).cm (sg σ*sg τ)).c (fun X => ?_) (sum_congr rfl fun σ a => ?_)
    --> X : Cf (n + 1)
    --> ⊢ 1 / ‖X i - X j‖ * (Sl φ X * Sl φ X) = ∑ i_1 ∈ SG (n + 1), ∑ i_2 ∈ SG (n + 1), sg i_1 * sg i_2 * (1 / ‖X i - X j‖ * ∏ l, φ (i_1 l) (X l) * φ (i_2 l) (X l))
    · rw [Sl,sum_mul_sum]; simp only [mul_sum,prod_mul_distrib]; congr! 2; /-> x✝¹ : Equiv.Perm (Fin (n + 1));  a✝¹ : x✝¹ ∈ SG (n + 1);  x✝ : Equiv.Perm (Fin (n + 1));  a✝ : x✝ ∈ SG (n + 1)  ⊢ 1 / ‖X i - X j‖ * ((sg x✝¹ * ∏ l, φ (x✝¹ l) (X l)) * (sg x✝ * ∏ l, φ (x✝ l) (X l))) = sg x✝¹ * sg x✝ * (1 / ‖X i - X j‖ * ((∏ x, φ (x✝¹ x) (X x)) * ∏ x, φ (x✝ x) (X x))) -/ ring
    --> σ : Equiv.Perm (Fin (n + 1));  a : σ ∈ SG (n + 1)
    --> ⊢ ex φ (σ i) (σ j) = ∑ i_1 ∈ SG (n + 1), sg σ * sg i_1 * ((RC (fun x => φ (σ i) x * φ (i_1 i) x) fun x => φ (σ j) x * φ (i_1 j) x) * ∏ l ∈ (univ.erase i).erase j, ∫ (x : Space), φ (σ l) x * φ (i_1 l) x)
    trans ∑ τ ∈ SG (n+1), ((if τ = σ then RC (fun x => φ (σ i) x*φ (σ i) x) (fun x => φ (σ j) x*φ (σ j) x) else 0)-if τ = σ*Equiv.swap i j then RC (fun x => φ (σ i) x*φ (σ j) x) (fun x => φ (σ i) x*φ (σ j) x) else 0)
    --> ⊢ ex φ (σ i) (σ j) = ∑ τ ∈ SG (n + 1), ((if τ = σ then RC (fun x => φ (σ i) x * φ (σ i) x) fun x => φ (σ j) x * φ (σ j) x else 0) - if τ = σ * Equiv.swap i j then RC (fun x => φ (σ i) x * φ (σ j) x) fun x => φ (σ i) x * φ (σ j) x else 0)
    · simp only [sum_sub_distrib,sum_ite_eq',a,if_true,SGs a,ex,SGm.1 a]
    --> ⊢ ∑ τ ∈ SG (n + 1), ((if τ = σ then RC (fun x => φ (σ i) x * φ (σ i) x) fun x => φ (σ j) x * φ (σ j) x else 0) - if τ = σ * Equiv.swap i j then RC (fun x => φ (σ i) x * φ (σ j) x) fun x => φ (σ i) x * φ (σ j) x else 0) = …
    refine sum_congr rfl fun τ b => ?_
    --> τ : Equiv.Perm (Fin (n + 1));  b : τ ∈ SG (n + 1)
    --> ⊢ … = sg σ * sg τ * ((RC (fun x => φ (σ i) x * φ (τ i) x) fun x => φ (σ j) x * φ (τ j) x) * ∏ l ∈ (univ.erase i).erase j, ∫ (x : Space), φ (σ l) x * φ (τ l) x)
    have P := P a b ((univ.erase i).erase j); unfold ip at P; rw [P]
    --> P : ∏ l ∈ (univ.erase i).erase j, ∫ (x : Space), φ (σ l) x * φ (τ l) x = if ∀ l ∈ (univ.erase i).erase j, σ l = τ l then 1 else 0
    --> ⊢ … = sg σ * sg τ * (… * if ∀ l ∈ (univ.erase i).erase j, σ l = τ l then 1 else 0)
    by_cases h1 : τ = σ
    --> h1 : τ = σ
    · simp [h1,e,sg2]
    --> h1 : ¬τ = σ
    by_cases h2 : τ = σ*Equiv.swap i j
    --> h2 : τ = σ * Equiv.swap i j
    · simp +contextual [h2,e,sgs σ e,sg2,Equiv.swap_apply_of_ne_of_ne,mul_comm (φ (σ j) _)]
    --> h2 : ¬τ = σ * Equiv.swap i j
    · rw [if_neg h1,if_neg h2,if_neg fun h => (pm2 (by simpa using h)).elim h1 h2]; /-> ⊢ 0 - 0 = sg σ * sg τ * ((RC (fun x => φ (σ i) x * φ (τ i) x) fun x => φ (σ j) x * φ (τ j) x) * 0) -/ simp
  have c : ContDiff ℝ (⊤:ℕ∞) (Sl φ) := ContDiff.sum fun σ _ => contDiff_const.mul (contDiff_prod fun l _ => (s _).c.comp (by fun_prop))
  have d (i k X) : DI i k (Sl φ) X = S1 φ (fun l => D k (φ l)) i X := by
    have h := Dsl (c.differentiable (by simp)) X i k (X i)
    --> h : D k (fun y => Sl φ (update X i y)) (X i) = DI i k (Sl φ) (update X i (X i))
    have e (σ : Equiv.Perm (Fin (n+1))) (y) : ∏ l ∈ univ.erase i, φ (σ l) (update X i y l) = ∏ l ∈ univ.erase i, φ (σ l) (X l) := prod_congr rfl (by simp +contextual)
    rw [update_eq_self] at h; rw [← h]; simp only [Sl1 φ i,S1,e,update_self,D]
    --> h : D k (fun y => Sl φ (update X i y)) (X i) = DI i k (Sl φ) X
    --> ⊢ (fderiv ℝ (fun y => ∑ x ∈ SG (n + 1), sg x * (φ (x i) y * ∏ l ∈ univ.erase i, φ (x l) (X l))) (X i)) (EuclideanSpace.single k 1) = ∑ σ ∈ SG (n + 1), sg σ * ((fderiv ℝ (φ (σ i)) (X i)) (EuclideanSpace.single k 1) * ∏ l ∈ univ.erase i, φ (σ l) (X l))
    rw [(HasFDerivAt.fun_sum fun (σ : Equiv.Perm (Fin (n+1))) _ => (((s (σ i)).df (X i)).hasFDerivAt.mul_const (∏ l ∈ univ.erase i, φ (σ l) (X l))).const_mul (sg σ)).fderiv]; /-> ⊢ (∑ i_1 ∈ SG (n + 1), sg i_1 • (∏ l ∈ univ.erase i, φ (i_1 l) (X l)) • fderiv ℝ (φ (i_1 i)) (X i)) (EuclideanSpace.single k 1) = … -/ simp [mul_comm]
  have dn (i k) : Nc (DI i k (Sl φ)) := by
    refine (Nc.sum (SG (n+1)) fun σ => (Nc.pr (f := fun l => if l = i then D k (φ (σ i)) else φ (σ l)) fun l => by split_ifs; exacts [(s _).d k,N _]).cm (sg σ)).c fun X => ?_
    --> X : Cf (n + 1)
    --> ⊢ DI i k (Sl φ) X = ∑ i_1 ∈ SG (n + 1), sg i_1 * ∏ i_2, (if i_2 = i then D k (φ (i_1 i)) else φ (i_1 i_2)) (X i_2)
    rw [d]; refine sum_congr rfl fun σ _ => ?_
    --> σ : Equiv.Perm (Fin (n + 1));  x✝ : σ ∈ SG (n + 1)
    --> ⊢ sg σ * ((fun l => D k (φ l)) (σ i) (X i) * ∏ l ∈ univ.erase i, φ (σ l) (X l)) = sg σ * ∏ i_1, (if i_1 = i then D k (φ (σ i)) else φ (σ i_1)) (X i_1)
    rw [pe1 i,if_pos rfl]; congr 2; /-> ⊢ ∏ l ∈ univ.erase i, φ (σ l) (X l) = ∏ l ∈ univ.erase i, (if l = i then D k (φ (σ i)) else φ (σ l)) (X l) -/ exact prod_congr rfl (by simp +contextual)
  have U : HI (fun X => Sl φ X^2) (SG (n+1)).card := (A φ (fun _ => 1) (fun k l => (((N k).mul (N l)).cm 1).int) 0).c (fun X => by rw [← Sl1]; ring) (by unfold ip at o; /-> o : ∀ (k l : Fin (n + 1)), (↑k < 27 ↔ ↑l < 27) → ∫ (x : Space), φ k x * φ l x = if k = l then 1 else 0  ⊢ ↑(#(SG (n + 1))) = ∑ σ ∈ SG (n + 1), ∫ (x : Space), 1 * (φ (σ 0) x * φ (σ 0) x) -/ simp [o])
  have p : (0:ℝ) < (SG (n+1)).card := Nat.cast_pos.2 (card_pos.2 ⟨1,SGm.2 fun _ => Iff.rfl⟩)
  refine cut c ⟨Nc.sum _ fun σ => (Nc.pr fun l => N _).cm _,SlP φ⟩ dn p U ?_ ((mul_div_cancel_left₀ _ p.ne').trans_lt l)
  --> ⊢ HI (fun X => kinetic (fun x => 1) (Sl φ) X + (molecule (n + 1) 27 nuclei).potential X * Sl φ X ^ 2) (↑(#(SG (n + 1))) * ((1 / 2 * ∑ k, KK (φ k) (φ k) - ∑ k, ∫ (x : Space), VN x * (φ k x * φ k x)) + 1 / 2 * ∑ k, ∑ l, ex φ k l + nuclearRepulsion nuclei))
  refine (((((HI.sum univ fun i => HI.sum univ fun k => A (fun l => D k (φ l)) (fun _ => 1) (fun a b => ((((s a).d k).mul ((s b).d k)).cm 1).int) i).cm (1/2)).sub (HI.sum univ (A φ VN fun k l => ((N k).mul (N l)).v1.i))).add ((HI.sum univ fun i => HI.sum univ (B i)).cm (1/2))).add (U.cm (nuclearRepulsion nuclei))).c (fun X => ?_) ?_
  --> X : Cf (n + 1)
  --> ⊢ … = 1 / 2 * ∑ i, ∑ i_1, 1 * (S1 φ (fun l => D i_1 (φ l)) i X * S1 φ (fun l => D i_1 (φ l)) i X) - ∑ i, VN (X i) * (S1 φ φ i X * S1 φ φ i X) + 1 / 2 * ∑ i, ∑ i_1, 1 / ‖X i - X i_1‖ * (Sl φ X * Sl φ X) + nuclearRepulsion nuclei * Sl φ X ^ 2
  · simp only [kine,d,molecule,coul,← Sl1,← sum_mul,one_mul]
    --> ⊢ 1 / 2 * ∑ x, ∑ x_1, S1 φ (fun l => D x_1 (φ l)) x X * S1 φ (fun l => D x_1 (φ l)) x X + (∑ i, ∑ j < i, 1 / ‖X i - X j‖ - ∑ i, VN (X i) + nuclearRepulsion nuclei) * Sl φ X ^ 2 = 1 / 2 * ∑ x, ∑ x_1, S1 φ (fun l => D x_1 (φ l)) x X * S1 φ (fun l => D x_1 (φ l)) x X - (∑ i, VN (X i)) * (Sl φ X * Sl φ X) + 1 / 2 * ((∑ i, ∑ i_1, 1 / ‖X i - X i_1‖) * (Sl φ X * Sl φ X)) + …
    rw [symI (fun i j => 1/‖X i-X j‖) fun _ _ => by rw [norm_sub_rev]]; simp; /-> ⊢ 2⁻¹ * … + (∑ x, ∑ x_1 < x, ‖X x - X x_1‖⁻¹ - ∑ i, VN (X i) + nuclearRepulsion nuclei) * Sl φ X ^ 2 = 2⁻¹ * … - (∑ i, VN (X i)) * (Sl φ X * Sl φ X) + 2⁻¹ * ((2 * ∑ x, ∑ x_1 < x, ‖X x - X x_1‖⁻¹) * (Sl φ X * Sl φ X)) + … -/ ring
  --> ⊢ ↑(#(SG (n + 1))) * … = ((1 / 2 * ∑ i, ∑ i_1, ∑ σ ∈ SG (n + 1), ∫ (x : Space), 1 * (D i_1 (φ (σ i)) x * D i_1 (φ (σ i)) x)) - ∑ i, ∑ σ ∈ SG (n + 1), ∫ (x : Space), VN x * (φ (σ i) x * φ (σ i) x)) + 1 / 2 * ∑ i, ∑ i_1, ∑ σ ∈ SG (n + 1), ex φ (σ i) (σ i_1) + nuclearRepulsion nuclei * ↑(#(SG (n + 1)))
  · simp only [sum_comm (t := SG (n+1)),one_mul,Equiv.sum_comp _ (ex φ _),Equiv.sum_comp _ (fun k => ∑ l, ex φ k l),Equiv.sum_comp _ (fun k => ∫ x, VN x*(φ k x*φ k x)),Equiv.sum_comp _ (fun l => ∑ k, ∫ x, D k (φ l) x*D k (φ l) x),sum_const,nsmul_eq_mul,KK,ip]; /-> ⊢ ↑(#(SG (n + 1))) * (((1 / 2 * ∑ k, ∑ k_1, ∫ (x : Space), D k_1 (φ k) x * D k_1 (φ k) x) - …) + 1 / 2 * ∑ k, ∑ l, ex φ k l + nuclearRepulsion nuclei) = (1 / 2 * (↑(#(SG (n + 1))) * ∑ i, ∑ k, ∫ (x : Space), D k (φ i) x * D k (φ i) x) - ↑(#(SG (n + 1))) * ∑ k, ∫ (x : Space), VN x * (φ k x * φ k x)) + 1 / 2 * (↑(#(SG (n + 1))) * ∑ k, ∑ l, ex φ k l) + … -/ ring
end
def ob (k : ℕ) := lc Nh (Vg k) (gg 2)
lemma obS (k) : Sm1 (ob k) := Sm1.lc (ggS 2)
lemma obo (H : Facts) {k l} (hk : k < 27) (hl : l < 27) : ip (ob k) (ob l) = if k = l then 1 else 0 := by
  let r (a) := lc Nh (c0 a) (gg 2)
  have rn (a) : Nc (r a) := Nc.lc (ggn 2)
  have R (a b) : HI (fun x => r a x*r b x) (Om a b) := HI.ll (iS 2) ..
  let u (k) := lc 27 (Ug k) r
  have un (a) : Nc (u a) := Nc.lc rn
  have N (k) : ip (u k) (u k) = Ng k := (HI.ll R ..).e
  have M (j k) : ip (r k) (u j) = ∑ b ∈ range 27, Ug j b*Om b k := (HI.l (R · k) ..).sw.e
  have Z (k) : k < 27 → ∀ l < k, ip (u k) (u l) = 0 := by
    induction k using Nat.strong_induction_on with | _ k ih => ?_
    --> ih : ∀ m < k, m < 27 → ∀ l < m, ip (u m) (u l) = 0
    intro hk l hl
    --> hl✝ : l✝ < 27;  hk : k < 27;  hl : l < k
    have e : Ug k = fun a => de k a-∑ j ∈ range k, ip (r k) (u j)/Ng j*Ug j a := by
      ext a; rw [Ug]; congr 1; /-> a : ℕ  ⊢ (∑ j ∈ range k, if j < k then ((∑ b ∈ range 27, Ug j b * Om b k) / ∑ b ∈ range 27, ∑ c ∈ range 27, Ug j b * Ug j c * Om b c) * Ug j a else 0) = … -/ exact sum_congr rfl fun j hj => by rw [if_pos (Fa hj),M,Ng]
    have q (k) : ip (u k) (u l) = dt 27 (fun a => ip (r a) (u l)) (Ug k) := ip_lc rn (un l) ..
    rw [q,e,dtb,dts,dtde hk]; simp only [← q]
    --> ⊢ ip (r k) (u l) - ∑ x ∈ range k, ip (r k) (u x) / Ng x * ip (u x) (u l) = 0
    rw [sum_eq_single_of_mem l (mem_range.2 hl),N,div_mul_cancel₀ _ (H.1 l (by omega)).ne',sub_self]
    --> ⊢ ∀ b ∈ range k, b ≠ l → ip (r k) (u b) / Ng b * ip (u b) (u l) = 0
    intro j hj ne; have := Fa hj
    --> j : ℕ;  hj : j ∈ range k;  ne : j ≠ l;  this : j < k  ⊢ ip (r k) (u j) / Ng j * ip (u j) (u l) = 0
    rcases ne.lt_or_gt with h|h
    --> h : j < l
    · rw [ipc (u j),ih l hl (by omega) j h,mul_zero]
    --> h : l < j
    · rw [ih j this (by omega) l h,mul_zero]
  have e (k x) : ob k x = u k x/√(Ng k) := by
    simp only [ob,u,r,lc,Vg,sum_div,sum_mul,mul_sum]; rw [sum_comm]; congr! 2; /-> a✝¹ : x✝¹ ∈ range 27;  a✝ : x✝ ∈ range Nh  ⊢ Ug k x✝¹ * c0 x✝¹ x✝ / √(Ng k) * gg 2 x✝ x = Ug k x✝¹ * (c0 x✝¹ x✝ * gg 2 x✝ x) / √(Ng k) -/ ring
  simp only [ip,e,div_mul_div_comm,integral_div]; rw [← ip]
  --> ⊢ ip (u k) (u l) / (√(Ng k) * √(Ng l)) = if k = l then 1 else 0
  split_ifs with h
  --> h : k = l  ⊢ ip (u k) (u l) / (√(Ng k) * √(Ng l)) = 1
  · rw [h,N,mul_self_sqrt (H.1 l hl).le,div_self (H.1 l hl).ne']
  --> h : ¬k = l  ⊢ ip (u k) (u l) / (√(Ng k) * √(Ng l)) = 0
  rcases lt_or_gt_of_ne h with h|h
  --> h : k < l
  · rw [ipc,Z l hl k h,zero_div]
  --> h : l < k
  · rw [Z k hk l h,zero_div]
lemma potg (s p q A) : HI (fun x => 1/‖x-A‖*(gg s p x*gg s q x)) (pk s p q*pot (G (pa s p q) (v3 (pc s p q))) A) :=
  (((Gn (pap s p q) (v3 (pc s p q))).pot A).cm (pk s p q)).c (fun x => by rw [gg2]; ring) rfl
lemma HI.ob {V : Space → ℝ} {a : ℕ → ℕ → ℝ} (h : ∀ p q, HI (fun x => V x*(gg 2 p x*gg 2 q x)) (a p q)) (k l) : HI (fun x => V x*(ob k x*ob l x)) (∑ p ∈ range Nh, ∑ q ∈ range Nh, Vg k p*Vg l q*a p q) :=
  (HI.sum _ fun p => HI.sum _ fun q => (h p q).cm _).c (fun x => by simp only [_root_.ob,lc2,mul_sum,mul_left_comm (V x)]) rfl
lemma RCo (a b c d) : RC (fun x => ob a x*ob b x) (fun x => ob c x*ob d x) = ∑ p ∈ range Nh, ∑ q ∈ range Nh, Vg a p*Vg b q*∑ r ∈ range Nh, ∑ t ∈ range Nh, Vg c r*Vg d t*eri p q r t := by
  refine (HI.ob (fun p q => ?_) a b).sw.e
  --> p q : ℕ  ⊢ HI (fun x => pot (fun x => ob c x * ob d x) x * (gg 2 p x * gg 2 q x)) (∑ r ∈ range Nh, …)
  refine (HI.sum (range Nh) fun r => HI.sum (range Nh) fun t => (((Gn (pap 2 p q) (v3 (pc 2 p q))).mb (Gn (pap 2 r t) (v3 (pc 2 r t))).pb).hi.cm (Vg c r*Vg d t*pk 2 p q*pk 2 r t))).c (fun x => ?_) ?_
  --> x : Space
  --> ⊢ … = ∑ i ∈ range Nh, ∑ i_1 ∈ range Nh, Vg c i * Vg d i_1 * pk 2 p q * pk 2 i i_1 * (G (pa 2 p q) (v3 (pc 2 p q)) x * pot (G (pa 2 i i_1) (v3 (pc 2 i i_1))) x)
  · rw [pot,(HI.ob (potg 2 · · x) c d).e,gg2]; simp only [sum_mul]; congr! 2; /-> a✝¹ : x✝¹ ∈ range Nh;  a✝ : x✝ ∈ range Nh  ⊢ Vg c x✝¹ * Vg d x✝ * (pk 2 x✝¹ x✝ * pot (G (pa 2 x✝¹ x✝) (v3 (pc 2 x✝¹ x✝))) x) * (pk 2 p q * G (pa 2 p q) (v3 (pc 2 p q)) x) = Vg c x✝¹ * Vg d x✝ * pk 2 p q * pk 2 x✝¹ x✝ * (G (pa 2 p q) (v3 (pc 2 p q)) x * pot (G (pa 2 x✝¹ x✝) (v3 (pc 2 x✝¹ x✝))) x) -/ ring
  --> ⊢ ∑ r ∈ range Nh, … = ∑ i ∈ range Nh, ∑ i_1 ∈ range Nh, Vg c i * Vg d i_1 * pk 2 p q * pk 2 i i_1 * ∫ (x : Space), G (pa 2 p q) (v3 (pc 2 p q)) x * pot (G (pa 2 i i_1) (v3 (pc 2 i i_1))) x
  · congr! 2; rw [eriG (pap ..) (pap ..),eri,pd,d3,pe,pe]; /-> a✝¹ : x✝¹ ∈ range Nh;  a✝ : x✝ ∈ range Nh  ⊢ (long) -/ ring
lemma e2e : ∑ k ∈ range 27, ∑ l ∈ range 27, (4*RC (fun x => ob k x*ob k x) (fun x => ob l x*ob l x)-RC (fun x => ob k x*ob l x) (fun x => ob k x*ob l x)-RC (fun x => ob k x*ob l x) (fun x => ob k x*ob l x)) = ∑ p ∈ range Nh, ∑ r ∈ range (p+1), tw p r*e2 p r := by
  let F (p q r t) := (4*Dh p q*Dh r t-Dh p r*Dh q t-Dh p t*Dh q r)*eri p q r t
  have Ds (p q) : Dh p q = Dh q p := by simp only [Dh,mul_comm]
  have a (p q r t) : F p q r t = F q p r t := by
    have h : bd 2 p q = bd 2 q p := by simp only [bd,d3,norm_sub_rev]
    simp only [F,eri,pe,pk,pd,pc,pa,kk,h,Ds q p,add_comm (ba 2 q) (ba 2 p),mul_comm (ba 2 q) (ba 2 p),add_comm (ba 2 q*_) (ba 2 p*_)]; congr 1; /-> ⊢ 4 * Dh p q * Dh r t - Dh p r * Dh q t - Dh p t * Dh q r = 4 * Dh p q * Dh r t - Dh q r * Dh p t - Dh q t * Dh p r -/ ring
  have b (p q r t) : F p q r t = F r t p q := by
    simp only [F,eri,pd,d3]; rw [norm_sub_rev,add_comm (pa ..),mul_comm (pa ..),Ds r p,Ds t q,Ds r q,Ds t p]; /-> ⊢ (4 * Dh p q * Dh r t - Dh p r * Dh q t - Dh p t * Dh q r) * (pe p q * pe r t * √(4 * π / (pa 2 r t + pa 2 p q)) * b0 (pa 2 r t * pa 2 p q / (pa 2 r t + pa 2 p q) * ‖v3 (pc 2 r t) - v3 (pc 2 p q)‖ ^ 2)) = (4 * Dh r t * Dh p q - Dh p r * Dh q t - Dh q r * Dh p t) * (pe r t * pe p q * √(4 * π / (pa 2 r t + pa 2 p q)) * b0 (pa 2 r t * pa 2 p q / (pa 2 r t + pa 2 p q) * ‖v3 (pc 2 r t) - v3 (pc 2 p q)‖ ^ 2)) -/ ring
  trans ∑ p ∈ range Nh, ∑ q ∈ range Nh, ∑ r ∈ range Nh, ∑ t ∈ range Nh, F p q r t
  --> ⊢ … = ∑ p ∈ range Nh, ∑ q ∈ range Nh, ∑ r ∈ range Nh, ∑ t ∈ range Nh, F p q r t
  · conv_lhs => enter [2,k,2,l,2,2,x]; rw [mul_comm]
    --> ⊢ ∑ k ∈ range 27, ∑ l ∈ range 27, (… - RC (fun x => ob k x * ob l x) fun x => ob l x * ob k x) = …
    simp only [RCo,mul_sum,← sum_sub_distrib]; simp only [sum_comm (s := range 27) (t := range Nh)]
    --> ⊢ ∑ x ∈ range Nh, ∑ x_1 ∈ range Nh, ∑ x_2 ∈ range Nh, ∑ y ∈ range Nh, ∑ x_3 ∈ range 27, ∑ x_4 ∈ range 27, (4 * (Vg x_3 x * Vg x_3 x_1 * (Vg x_4 x_2 * Vg x_4 y * eri x x_1 x_2 y)) - Vg x_3 x * Vg x_4 x_1 * (Vg x_3 x_2 * Vg x_4 y * eri x x_1 x_2 y) - Vg x_3 x * Vg x_4 x_1 * (Vg x_4 x_2 * Vg x_3 y * eri x x_1 x_2 y)) = …
    congr! 4
    --> x✝³ : ℕ;  a✝³ : x✝³ ∈ range Nh;  x✝² : ℕ;  a✝² : x✝² ∈ range Nh;  x✝¹ : ℕ;  a✝¹ : x✝¹ ∈ range Nh
    --> x✝ : ℕ;  a✝ : x✝ ∈ range Nh
    --> ⊢ ∑ x ∈ range 27, ∑ x_1 ∈ range 27, (4 * (Vg x x✝³ * Vg x x✝² * (Vg x_1 x✝¹ * Vg x_1 x✝ * eri x✝³ x✝² x✝¹ x✝)) - Vg x x✝³ * Vg x_1 x✝² * (Vg x x✝¹ * Vg x_1 x✝ * eri x✝³ x✝² x✝¹ x✝) - Vg x x✝³ * Vg x_1 x✝² * (Vg x_1 x✝¹ * Vg x x✝ * eri x✝³ x✝² x✝¹ x✝)) = F x✝³ x✝² x✝¹ x✝
    simp only [F,Dh,mul_assoc (4:ℝ),sum_mul_sum]; simp only [mul_sum,← sum_sub_distrib,sum_mul]; congr! 2; ring
  --> ⊢ ∑ p ∈ range Nh, ∑ q ∈ range Nh, ∑ r ∈ range Nh, ∑ t ∈ range Nh, F p q r t = …
  have e (p r) : e2 p r = ∑ q ∈ range (p+1), tw p q*∑ t ∈ range (r+1), tw r t*F p q r t := rfl
  rw [← tri _ e2 fun p r => by simp only [e,mul_sum]; rw [sum_comm]; congr! 2; rw [b]; ring,tri _ _ fun p q => by simp only [a p q]]
  --> ⊢ ∑ i ∈ range Nh, ∑ j ∈ range (i + 1), tw i j * ∑ r ∈ range Nh, ∑ t ∈ range Nh, F i j r t = ∑ i ∈ range Nh, ∑ j ∈ range Nh, e2 i j
  simp only [e]; congr! 1; rw [sum_comm]; congr! 1; rw [← mul_sum,tri]; intro r t; /-> x✝¹ : ℕ;  a✝¹ : x✝¹ ∈ range Nh;  x✝ : ℕ;  a✝ : x✝ ∈ range (x✝¹ + 1);  r t : ℕ  ⊢ F x✝¹ x✝ r t = F x✝¹ x✝ t r -/ rw [b,a,b]
lemma upper (H : Facts) {m} (l : EU+nuclearRepulsion nuclei < m) : ∃ ψ, (molecule 54 27 nuclei).IsState ψ ∧ (molecule 54 27 nuclei).energy ψ < m := by
  refine slater (n:=53) (φ := fun k => ob (k.val%27)) (fun _ => obS _) (fun k l h => by rw [obo H (by omega) (by omega)]; exact if_congr (by omega) rfl rfl) (lt_of_eq_of_lt ?_ l)
  --> ⊢ (1 / 2 * ∑ k, KK (ob (↑k % 27)) (ob (↑k % 27)) - ∑ k, ∫ (x : Space), VN x * (ob (↑k % 27) x * ob (↑k % 27) x)) + 1 / 2 * ∑ k, ∑ l, ex (fun k => ob (↑k % 27)) k l + nuclearRepulsion nuclei = EU + nuclearRepulsion nuclei
  have S (f : ℕ → ℕ → ℝ) : ∑ k : Fin (53+1), f (k.val%27) (k.val/27) = ∑ k ∈ range 27, (f k 0+f k 1) := by
    rw [← sum_range fun k => f (k%27) (k/27),sum_range_add _ 27 27,← sum_add_distrib]
    --> ⊢ ∑ x ∈ range 27, (f (x % 27) (x / 27) + f ((27 + x) % 27) ((27 + x) / 27)) = ∑ k ∈ range 27, (f k 0 + f k 1)
    refine sum_congr rfl fun k h => ?_
    --> k : ℕ;  h : k ∈ range 27  ⊢ f (k % 27) (k / 27) + f ((27 + k) % 27) ((27 + k) / 27) = f k 0 + f k 1
    have := Fa h; /-> this : k < 27 -/ congr 2 <;> omega
  have q (k l : Fin (53+1)) : (k.val < 27 ↔ l.val < 27) ↔ k.val/27 = l.val/27 := by omega
  let e (k a l b : ℕ) := RC (fun x => ob k x*ob k x) (fun x => ob l x*ob l x)-if a = b then RC (fun x => ob k x*ob l x) (fun x => ob k x*ob l x) else 0
  have E (k l) : ex (fun k : Fin (53+1) => ob (k.val%27)) k l = e (k.val%27) (k.val/27) (l.val%27) (l.val/27) := by simp only [ex,q,e]
  have K (k) : KK (ob k) (ob k) = ∑ p ∈ range Nh, ∑ q ∈ range Nh, Vg k p*Vg k q*Tm 2 p q := by
    rw [ob,Klc (ggS 2) (Sm1.lc (ggS 2))]; congr! 1 with p
    --> p : ℕ;  a✝ : p ∈ range Nh
    --> ⊢ Vg k p * KK (gg 2 p) (lc Nh (Vg k) (gg 2)) = ∑ q ∈ range Nh, Vg k p * Vg k q * Tm 2 p q
    rw [gg,KG (bap ..) _ (Sm1.lc (ggS 2)),← gl,ip,(HI.l (fun q => (iT 2 p q).sw) ..).sw.e]; /-> ⊢ Vg k p * ∑ i ∈ range Nh, Vg k i * Tm 2 p i = ∑ q ∈ range Nh, Vg k p * Vg k q * Tm 2 p q -/ simp only [mul_sum,mul_assoc]
  have V (p q) : HI (fun x => VN x*(gg 2 p x*gg 2 q x)) (Tm 2 p q/2-hm p q) := (HI.sum (range 20) fun a => (potg 2 p q (v3 (Rn a))).cm (Zn a)).c (fun _ => by simp only [VN,sum_mul,mul_assoc]) (by simp only [hm,sub_sub_cancel,potG (pap ..),d3])
  simp only [E,S (e _ _)]
  --> ⊢ … + 1 / 2 * ∑ x, ∑ k ∈ range 27, (e (↑x % 27) (↑x / 27) k 0 + e (↑x % 27) (↑x / 27) k 1) + nuclearRepulsion nuclei = EU + nuclearRepulsion nuclei
  rw [S fun k _ => KK (ob k) (ob k),S fun k _ => ∫ x, VN x*(ob k x*ob k x),S fun k a => ∑ l ∈ range 27, (e k a l 0+e k a l 1),EU,← e2e]
  congr 2
  --> ⊢ 1 / 2 * ∑ k ∈ range 27, (KK (ob k) (ob k) + KK (ob k) (ob k)) - ∑ k ∈ range 27, ((∫ (x : Space), VN x * (ob k x * ob k x)) + ∫ (x : Space), VN x * (ob k x * ob k x)) = 2 * ∑ p ∈ range Nh, ∑ q ∈ range Nh, Dh p q * hm p q
  · simp only [K,(HI.ob V _ _).e,sum_add_distrib,tr3,Dh]; simp only [mul_sub,sum_sub_distrib,← mul_div_assoc,← sum_div]; ring
  --> ⊢ 1 / 2 * ∑ k ∈ range 27, (∑ l ∈ range 27, (e k 0 l 0 + e k 0 l 1) + ∑ l ∈ range 27, (e k 1 l 0 + e k 1 l 1)) = (∑ k ∈ range 27, ∑ l ∈ range 27, (((4 * RC (fun x => ob k x * ob k x) fun x => ob l x * ob l x) - RC (fun x => ob k x * ob l x) fun x => ob k x * ob l x) - RC (fun x => ob k x * ob l x) fun x => ob k x * ob l x)) / 2
  · rw [one_div_mul_eq_div]; simp only [← sum_add_distrib]; congr! 3; simp [e]; /-> x✝¹ : ℕ;  a✝¹ : x✝¹ ∈ range 27;  x✝ : ℕ;  a✝ : x✝ ∈ range 27  ⊢ (long) -/ ring
open Function
lemma tap (s j) : 0 < ta s j := exp_pos _
lemma ck0 (s j) : 0 ≤ ck s j := abs_nonneg _
lemma sw0 (s j) : 0 ≤ sw s j := abs_nonneg _
def vv (s j a : ℕ) (x : Space) := ∑ b ∈ range 7, qq s j a b*Nf (ta s j) (sw s b) (‖x-v3 (Rn a)‖^2)
def UU (s : ℕ) (x : Space) := ∑ j ∈ range 20, ck s j*∑ a ∈ range 20, ps j (vv s j a x)
lemma vv0 (s j a x) : 0 ≤ vv s j a x := sum_nonneg fun b _ => by have := tap s j; unfold qq Nf p32 sw; /-> this : 0 < ta s j  ⊢ 0 ≤ |rq s j a b| * (1 / (1 + ta s j * |rs s b|) * √(1 / (1 + ta s j * |rs s b|)) * rexp (-(ta s j / (1 + ta s j * |rs s b|)) * ‖x - v3 (Rn a)‖ ^ 2)) -/ positivity
lemma UUb (s) : Bd (UU s) := Bd.sum _ fun j => (Bd.const _).mul (Bd.sum _ fun a => by
  --> ⊢ Bd fun x => ps j (vv s j a x)
  have b : Bd (vv s j a) := (Nc.sum _ fun b => ((Gn (by have := tap s j; unfold sw; positivity) _).cm _).cm _).bd
  have c : Bd fun x => min (vv s j a x) 1 := ⟨b.1.min measurable_const,1,fun x => by have := vv0 s j a x; /-> x : Space;  this : 0 ≤ vv s j a x  ⊢ |(fun x => min (vv s j a x) 1) x| ≤ 1 -/ grind⟩
  unfold ps; split_ifs; /-> h✝ : j < 18  ⊢ Bd fun x => vv s j a x -/ exacts [b,(c.mul b).sub (c.sq.mul (.const _))])
lemma psm (j) {x y} (p : 0 ≤ x) (h : x ≤ y) : ps j x ≤ ps j y := by simp only [ps,min_def]; /-> ⊢ (if j < 18 then x else (if x ≤ 1 then x else 1) * x - (if x ≤ 1 then x else 1) ^ 2 / 2) ≤ if j < 18 then y else (if y ≤ 1 then y else 1) * y - (if y ≤ 1 then y else 1) ^ 2 / 2 -/ split_ifs <;> nlinarith
lemma pss (j n) (v : ℕ → ℝ) (p : ∀ a, 0 ≤ v a) : ∑ a ∈ range n, ps j (v a) ≤ ps j (∑ a ∈ range n, v a) := by
  induction n with
  --> ⊢ ∑ a ∈ range 0, ps j (v a) ≤ ps j (∑ a ∈ range 0, v a)
  | zero => simp [ps]
  | succ n ih =>
    --> ih : ∑ a ∈ range n, ps j (v a) ≤ ps j (∑ a ∈ range n, v a)
    --> ⊢ ∑ a ∈ range (n + 1), ps j (v a) ≤ ps j (∑ a ∈ range (n + 1), v a)
    simp only [sum_range_succ]; grw [ih]; clear ih
    --> ⊢ ps j (∑ a ∈ range n, v a) + ps j (v n) ≤ ps j (∑ a ∈ range n, v a + v n)
    have := p n; have := sum_nonneg (s := range n) fun a _ => p a
    --> this✝ : 0 ≤ v n;  this : 0 ≤ ∑ i ∈ range n, v i
    generalize ∑ a ∈ range n, v a = x at *
    --> x : ℝ;  this : 0 ≤ x  ⊢ ps j x + ps j (v n) ≤ ps j (x + v n)
    simp only [ps,min_def]; /-> ⊢ ((if j < 18 then x else (if x ≤ 1 then x else 1) * x - (if x ≤ 1 then x else 1) ^ 2 / 2) + if j < 18 then v n else (if v n ≤ 1 then v n else 1) * v n - (if v n ≤ 1 then v n else 1) ^ 2 / 2) ≤ if j < 18 then x + v n else (if x + v n ≤ 1 then x + v n else 1) * (x + v n) - (if x + v n ≤ 1 then x + v n else 1) ^ 2 / 2 -/ split_ifs <;> nlinarith [sq_nonneg (x+v n-1)]
lemma onsj (s j) (X : Cf 54) : ∑ i, ∑ a ∈ range 20, ps j (vv s j a (X i))-cost s j ≤ ∑ i, ∑ l ∈ Iio i, G (ta s j) (X i) (X l) := by
  let v (i) := ∑ a ∈ range 20, vv s j a (X i)
  obtain ⟨a,a0,a1,e⟩ : ∃ a : Fin 54 → ℝ, (∀ i, 0 ≤ a i) ∧ (∀ i, a i ≤ 1) ∧ ∑ i, ps j (v i) = ∑ i, a i*v i-(∑ i, a i*a i)/2+if j < 18 then 27 else 0 := by
    unfold ps; split_ifs
    --> h✝ : j < 18  ⊢ ∃ a, (∀ (i : Fin 54), 0 ≤ a i) ∧ (∀ (i : Fin 54), a i ≤ 1) ∧ ∑ x, v x = … + 27
    · exact ⟨fun _ => 1,by norm_num⟩
    --> h✝ : ¬j < 18
    --> ⊢ ∃ a, (∀ (i : Fin 54), 0 ≤ a i) ∧ (∀ (i : Fin 54), a i ≤ 1) ∧ ∑ x, (min (v x) 1 * v x - min (v x) 1 ^ 2 / 2) = … + 0
    · exact ⟨fun i => min (v i) 1,fun i => le_min (sum_nonneg fun _ _ => vv0 ..) zero_le_one,by simp,by simp [sum_div,pow_two]⟩
  have O := ons univ (range 20 ×ˢ range 7) (tap s j) X a (fun k => v3 (Rn k.1)) (fun k => qq s j k.1 k.2) (fun k => sw s k.2) fun _ => sw0 ..
  --> O : 2 * ∑ i, a i * ∑ k ∈ range 20 ×ˢ range 7, qq s j k.1 k.2 * Nf (ta s j) (sw s k.2) (‖X i - v3 (Rn k.1)‖ ^ 2) ≤ ∑ i, ∑ j_1, a i * a j_1 * G (ta s j) (X i) (X j_1) + ∑ k ∈ range 20 ×ˢ range 7, ∑ l ∈ range 20 ×ˢ range 7, qq s j k.1 k.2 * qq s j l.1 l.2 * Nf (ta s j) (sw s k.2 + sw s l.2) (‖v3 (Rn k.1) - v3 (Rn l.1)‖ ^ 2)
  rw [symI _ fun i l => by rw [Gs]; ring] at O
  --> O : … ≤ 2 * ∑ i, ∑ j_1 < i, … + ∑ i, a i * a i * G (ta s j) (X i) (X i) + …
  simp only [sum_product,show ∀ a x, G a x x = 1 by simp [G],mul_one] at O
  --> O : 2 * ∑ x, a x * ∑ x_1 ∈ range 20, ∑ x_2 ∈ range 7, qq s j x_1 x_2 * Nf (ta s j) (sw s x_2) (‖X x - v3 (Rn x_1)‖ ^ 2) ≤ … + ∑ x, a x * a x + ∑ x ∈ range 20, ∑ x_1 ∈ range 7, ∑ x_2 ∈ range 20, ∑ x_3 ∈ range 7, qq s j x x_1 * qq s j x_2 x_3 * Nf (ta s j) (sw s x_1 + sw s x_3) (‖v3 (Rn x) - v3 (Rn x_2)‖ ^ 2)
  have A : ∑ i, ∑ l ∈ Iio i, a i*a l*G (ta s j) (X i) (X l) ≤ ∑ i, ∑ l ∈ Iio i, G (ta s j) (X i) (X l) := sum_le_sum fun i _ => sum_le_sum fun l _ => mul_le_of_le_one_left (G0 ..).le (mul_le_one₀ (a1 _) (a0 _) (a1 _))
  have B := (sum_le_sum (s:=univ) fun i _ => pss j 20 (vv s j · (X i)) fun _ => vv0 ..).trans_eq e
  --> B : ∑ i, ∑ a ∈ range 20, ps j (vv s j a (X i)) ≤ ∑ i, a i * v i - (∑ i, a i * a i) / 2 + if j < 18 then 27 else 0
  simp only [cost,dn,d3,v,vv] at B ⊢; push_cast; linarith
def wR (s : ℕ) (x y : Space) := 1/‖x-y‖+0.000005-∑ j ∈ range 20, ck s j*G (ta s j) x y
def wT (s : ℕ) (x y : Space) := 0.00000001+∑ j ∈ range 14, c2 s j*G (a2 s j) x y
lemma wTb (s) : B2 (wT s) := (Bd.const _).add (Bd.sum _ fun j => (Bd.const _).mul (Gb (exp_pos _).le _ _))
lemma phG (s a b) {t} (p : 0 ≤ t) (x) : HI (fun y => ph s a y*ph s b y*G t x y) (∑ p ∈ range 11, ∑ q ∈ range 11, cw s a b p q*ov t (pa s (11*a+p) (11*b+q)) (‖x-v3 (pc s (11*a+p) (11*b+q))‖^2)) :=
  (HI.sum _ fun _ => HI.sum _ fun _ => (iGG (add_pos_of_nonneg_of_pos p (pap ..)) _ _).cm _).c (fun y => by simp only [ph,lc2,gg2,sum_mul,cw]; congr! 2; ring) rfl
def vh (s a b : ℕ) (t : ℝ) (x : Space) := ∑ p ∈ range 11, ∑ q ∈ range 11, vw s a b p q t*G (va s a b p q t) (v3 (pc s (11*a+p) (11*b+q))) x
lemma vhI (s a b) {t} (p : 0 ≤ t) (x) : HI (fun y => ph s a y*ph s b y*G t x y) (vh s a b t x) :=
  (phG s a b p x).c (fun _ => rfl) (by simp only [vh,vw,va,G,ov,kk,add_comm t,mul_comm t,mul_assoc])
lemma vhM {s a b t} {f : Space → ℝ} {c : ℕ → ℕ → ℝ} (h : ∀ p q, HI (fun x => f x*G (va s a b p q t) (v3 (pc s (11*a+p) (11*b+q))) x) (c p q)) : HI (fun x => f x*vh s a b t x) (∑ p ∈ range 11, ∑ q ∈ range 11, vw s a b p q t*c p q) :=
  (HI.sum _ fun p => HI.sum _ fun q => (h p q).cm _).c (fun x => by simp only [vh,mul_sum,mul_left_comm (f x)]) rfl
lemma JpI (s a b) {t} (h : 0 ≤ t) : HI (fun x => ph s a x*ph s b x*vh s a b t x) (Jp s a b t) :=
  vhM fun p q => by simp only [pd,d3]; /-> ⊢ HI (fun x => ph s a x * ph s b x * G (va s a b p q t) (v3 (pc s (11 * a + p) (11 * b + q))) x) (∑ x ∈ range 11, ∑ x_1 ∈ range 11, cw s a b x x_1 * ov (va s a b p q t) (pa s (11 * a + x) (11 * b + x_1)) (‖v3 (pc s (11 * a + p) (11 * b + q)) - v3 (pc s (11 * a + x) (11 * b + x_1))‖ ^ 2)) -/ exact phG s a b (by have := pap s (11*a+p) (11*b+q); unfold va; positivity) _
lemma vap (s a b p q) : 0 < va s a b p q (om s) := by have := pap s (11*a+p) (11*b+q); unfold va om; /-> this : 0 < pa s (11 * a + p) (11 * b + q)  ⊢ 0 < pa s (11 * a + p) (11 * b + q) * rexp (lom s) / (pa s (11 * a + p) (11 * b + q) + rexp (lom s)) -/ positivity
lemma V2I (s a) : HI (fun x => ph s a x*ph s a x*vh s a a (om s) x^2) (V2 s a) := by
  simp only [pow_two,← mul_assoc]; refine vhM fun p q => ?_
  --> p q : ℕ
  --> ⊢ HI (fun x => ph s a x * ph s a x * vh s a a (om s) x * G (va s a a p q (om s)) (v3 (pc s (11 * a + p) (11 * a + q))) x) (∑ u ∈ range 11, ∑ v ∈ range 11, vw s a a u v (om s) * v2t s a p q u v)
  simp only [mul_right_comm _ (vh ..)]; refine vhM fun u v => ?_
  --> u v : ℕ
  --> ⊢ HI (fun x => ph s a x * ph s a x * … * G (va s a a u v (om s)) (v3 (pc s (11 * a + u) (11 * a + v))) x) (v2t s a p q u v)
  have h := add_pos (vap s a a p q) (vap s a a u v)
  --> h : 0 < va s a a p q (om s) + va s a a u v (om s)
  simp only [mul_assoc (ph s a _*_),GG h,mul_left_comm _ (kk ..),mid3,v2t,pd,d3]
  exact ((phG s a a h.le _).c (fun _ => rfl) (by simp only [rhg,n3]; rfl)).cm _
lemma J2I (s a b) : ∫ x, ∫ y, ph s a x*ph s b x*(ph s a y*ph s b y*wT s x y) = J2 s a b := by
  have p (j) : 0 ≤ a2 s j := (exp_pos _).le
  refine ((((JpI s a b le_rfl).cm 0.00000001).add (HI.sum (range 14) fun j => (JpI s a b (p j)).cm (c2 s j))).c (fun x => ?_) rfl).e
  --> x : Space
  --> ⊢ ∫ (y : Space), … = 1e-8 * (ph s a x * ph s b x * vh s a b 0 x) + ∑ i ∈ range 14, c2 s i * (ph s a x * ph s b x * vh s a b (a2 s i) x)
  refine (((((vhI s a b le_rfl x).cm _).cm _).add (HI.sum (range 14) fun j => ((vhI s a b (p j) x).cm _).cm _)).c (fun y => ?_) rfl).e
  --> y : Space
  --> ⊢ … = 1e-8 * (ph s a x * ph s b x * (ph s a y * ph s b y * G 0 x y)) + ∑ i ∈ range 14, c2 s i * (ph s a x * ph s b x * (ph s a y * ph s b y * G (a2 s i) x y))
  simp only [wT,mul_add,mul_sum,mul_left_comm _ (c2 ..)]; congr 1; simp [G]; /-> ⊢ ph s a x * ph s b x * (ph s a y * ph s b y * 1e-8) = 1e-8 * (ph s a x * ph s b x * (ph s a y * ph s b y)) -/ ring
section
variable (H : Facts) {s : ℕ} (hs : s < 2)
include H hs
lemma wRp {x y} (e : x ≠ y) : 0 ≤ wR s x y ∧ ∀ u b, 2*(u*b*G (om s) x y) ≤ wR s x y*u^2+b*b*wT s x y := by
  have r := norm_pos_iff.2 (sub_ne_zero.2 e.symm)
  --> r : 0 < ‖y - x‖
  obtain ⟨i,h1,-,-,h3,h4,h5⟩ := grid H r.le
  --> i : ℕ;  h1 : i < Nr + 1;  h3 : i < Nr → ‖y - x‖ < rr (i + 1)
  --> h4 : ∀ (a : ℝ), 0 < a → gR i a ≤ rexp (-a * ‖y - x‖ ^ 2)
  --> h5 : ∀ (a : ℝ), 0 < a → rexp (-a * ‖y - x‖ ^ 2) ≤ gL i a
  obtain ⟨a,b⟩ := H.2.2.2.2.2.1 s hs i h1
  --> a : 0 < w1 s i;  b : gL i (om s) ^ 2 ≤ w1 s i * w2 s i
  have A : w1 s i ≤ wR s x y := by
    refine sub_le_sub (add_le_add_left ?_ _) (sum_le_sum fun j _ => mul_le_mul_of_nonneg_left (h5 _ (tap ..)) (ck0 ..))
    --> ⊢ (if i < Nr then 1 / rr (i + 1) else 0) ≤ 1 / ‖x - y‖
    rw [norm_sub_rev]; split_ifs with q; /-> q : i < Nr  ⊢ 1 / rr (i + 1) ≤ 1 / ‖y - x‖ -/ exacts [one_div_le_one_div_of_le r (h3 q).le,by positivity]
  have B : w2 s i ≤ wT s x y := add_le_add_right (sum_le_sum fun j _ => by
    --> j : ℕ;  x✝ : j ∈ range 14
    --> ⊢ min (c2 s j * gL i (a2 s j)) (c2 s j * gR i (a2 s j)) ≤ c2 s j * G (a2 s j) x y
    rcases le_total 0 (c2 s j) with q|q
    --> q : 0 ≤ c2 s j
    exacts [min_le_of_right_le (mul_le_mul_of_nonneg_left (h4 _ (exp_pos _)) q),min_le_of_left_le (mul_le_mul_of_nonpos_left (h5 _ (exp_pos _)) q)]) _
  have C := ((pow_le_pow_left₀ (G0 (om s) x y).le (h5 _ (exp_pos _)) 2).trans b).trans (mul_le_mul_of_nonneg_left B a.le)
  --> C : G (om s) x y ^ 2 ≤ w1 s i * wT s x y
  refine ⟨a.le.trans A,fun u b => le_of_mul_le_mul_left ?_ a⟩
  --> u b : ℝ  ⊢ w1 s i * (2 * (u * b * G (om s) x y)) ≤ w1 s i * (wR s x y * u ^ 2 + b * b * wT s x y)
  nlinarith [sq_nonneg (w1 s i*u-b*G (om s) x y),mul_le_mul_of_nonneg_left A (mul_nonneg a.le (sq_nonneg u)),mul_le_mul_of_nonneg_left C (sq_nonneg b)]
lemma rad {a} (ha : a < 20) (x : Space) : Zn a*((1-G (aH s a) (v3 (Rn a)) x)/‖x-v3 (Rn a)‖+aH s a*‖x-v3 (Rn a)‖*G (aH s a) (v3 (Rn a)) x+Zn a/(4*eH s)*G (aH s a) (v3 (Rn a)) x) ≤ kv s a+∑ k ∈ range Nw, (if wat s k = a then ww s k*G (wa s k) (v3 (Rn a)) x else 0)+∑ j ∈ range 20, ck s j*ps j (vv s j a x) := by
  unfold vv G
  --> ⊢ ↑(Zn a) * ((1 - rexp (-aH s a * ‖x - v3 (Rn a)‖ ^ 2)) / ‖x - v3 (Rn a)‖ + aH s a * ‖x - v3 (Rn a)‖ * rexp (-aH s a * ‖x - v3 (Rn a)‖ ^ 2) + ↑(Zn a) / (4 * eH s) * rexp (-aH s a * ‖x - v3 (Rn a)‖ ^ 2)) ≤ (kv s a + ∑ k ∈ range Nw, if wat s k = a then ww s k * rexp (-wa s k * ‖x - v3 (Rn a)‖ ^ 2) else 0) + ∑ j ∈ range 20, ck s j * ps j (∑ b ∈ range 7, qq s j a b * Nf (ta s j) (sw s b) (‖x - v3 (Rn a)‖ ^ 2))
  have r0 := norm_nonneg (x-v3 (Rn a)); generalize ‖x-v3 (Rn a)‖ = r at *
  --> r : ℝ;  r0 : 0 ≤ r
  --> ⊢ ↑(Zn a) * ((1 - rexp (-aH s a * r ^ 2)) / r + aH s a * r * rexp (-aH s a * r ^ 2) + ↑(Zn a) / (4 * eH s) * rexp (-aH s a * r ^ 2)) ≤ (kv s a + ∑ k ∈ range Nw, if wat s k = a then ww s k * rexp (-wa s k * r ^ 2) else 0) + ∑ j ∈ range 20, ck s j * ps j (∑ b ∈ range 7, qq s j a b * Nf (ta s j) (sw s b) (r ^ 2))
  obtain ⟨i,h1,h0,h2,h3,h4,h5⟩ := grid H r0
  --> i : ℕ;  h1 : i < Nr + 1;  h0 : 0 ≤ rr i;  h2 : rr i ≤ r;  h3 : i < Nr → r < rr (i + 1)
  --> h4 : ∀ (a : ℝ), 0 < a → gR i a ≤ rexp (-a * r ^ 2)
  --> h5 : ∀ (a : ℝ), 0 < a → rexp (-a * r ^ 2) ≤ gL i a
  obtain ⟨p,b⟩ := H.2.2.2.2.1 s hs a ha
  --> p : 100 < aH s a
  --> b : ∀ i < Nr + 1, VU s a i ≤ (kv s a + ∑ k ∈ range Nw, if wat s k = a then ww s k * gR i (wa s k) else 0) + ∑ j ∈ range 20, ck s j * ps j (∑ b ∈ range 7, qq s j a b * NR s j b i)
  have p : 0 < aH s a := by linarith
  have e0 := (H.2.1 s hs).1
  --> e0 : 0 < eH s
  refine le_trans ?_ ((b i h1).trans ?_)
  --> ⊢ … ≤ VU s a i
  · clear b
    have g0 := exp_pos (-aH s a*r^2)
    --> g0 : 0 < rexp (-aH s a * r ^ 2)
    have g1 := add_one_le_exp (-aH s a*r^2)
    --> g1 : -aH s a * r ^ 2 + 1 ≤ rexp (-aH s a * r ^ 2)
    refine mul_le_mul_of_nonneg_left (add_le_add ?_ (mul_le_mul_of_nonneg_left (h5 _ p) (by positivity))) (by positivity)
    --> ⊢ … ≤ 1 / max (rr i) (if i < Nr then 1 / (aH s a * rr (i + 1)) else rr i) + if i < Nr then aH s a * rr (i + 1) * gL i (aH s a) else 1 / rr i
    split_ifs with q
    --> q : i < Nr  ⊢ … ≤ 1 / max (rr i) (1 / (aH s a * rr (i + 1))) + aH s a * rr (i + 1) * gL i (aH s a)
    · have l := h3 q; have := r0.trans_lt l
      --> l : r < rr (i + 1);  this : 0 < rr (i + 1)
      refine add_le_add ?_ (by gcongr; /-> ⊢ rexp (-aH s a * r ^ 2) ≤ gL i (aH s a) -/ exact h5 _ p)
      --> ⊢ (1 - rexp (-aH s a * r ^ 2)) / r ≤ 1 / max (rr i) (1 / (aH s a * rr (i + 1)))
      rcases r0.eq_or_lt with rfl|r1
      --> r0 : 0 ≤ 0;  h2 : rr i ≤ 0;  h3 : i < Nr → 0 < rr (i + 1)
      --> h4 : ∀ (a : ℝ), 0 < a → gR i a ≤ rexp (-a * 0 ^ 2)
      --> h5 : ∀ (a : ℝ), 0 < a → rexp (-a * 0 ^ 2) ≤ gL i a;  g0 : 0 < rexp (-aH s a * 0 ^ 2)
      --> g1 : -aH s a * 0 ^ 2 + 1 ≤ rexp (-aH s a * 0 ^ 2);  l : 0 < rr (i + 1)
      --> ⊢ (1 - rexp (-aH s a * 0 ^ 2)) / 0 ≤ 1 / max (rr i) (1 / (aH s a * rr (i + 1)))
      · rw [div_zero]; /-> ⊢ 0 ≤ 1 / max (rr i) (1 / (aH s a * rr (i + 1))) -/ positivity
      --> r1 : 0 < r
      rw [max_def]; split_ifs with w
      --> w : rr i ≤ 1 / (aH s a * rr (i + 1))
      --> ⊢ (1 - rexp (-aH s a * r ^ 2)) / r ≤ 1 / (1 / (aH s a * rr (i + 1)))
      · rw [one_div_one_div,div_le_iff₀ r1]; /-> ⊢ 1 - rexp (-aH s a * r ^ 2) ≤ aH s a * rr (i + 1) * r -/ nlinarith [mul_pos p r1]
      --> w : ¬rr i ≤ 1 / (aH s a * rr (i + 1))  ⊢ (1 - rexp (-aH s a * r ^ 2)) / r ≤ 1 / rr i
      · have : 0 < rr i := lt_trans (by positivity) (not_le.1 w)
        gcongr; /-> ⊢ 1 - rexp (-aH s a * r ^ 2) ≤ 1 -/ linarith
    --> q : ¬i < Nr
    --> ⊢ (1 - rexp (-aH s a * r ^ 2)) / r + aH s a * r * rexp (-aH s a * r ^ 2) ≤ 1 / max (rr i) (rr i) + 1 / rr i
    · have : 0 < rr i := (show Nr = i by omega) ▸ H.2.2.1.2.2.1
      rw [max_self]; refine add_le_add (by gcongr; linarith) ?_
      --> ⊢ aH s a * r * rexp (-aH s a * r ^ 2) ≤ 1 / rr i
      rw [le_div_iff₀ this,neg_mul,exp_neg,mul_right_comm,mul_inv_le_iff₀ (exp_pos _)]
      --> ⊢ aH s a * r * rr i ≤ 1 * rexp (aH s a * r ^ 2)
      nlinarith [add_one_le_exp (aH s a*r^2),mul_nonneg p.le r0]
  --> ⊢ (kv s a + ∑ k ∈ range Nw, if wat s k = a then ww s k * gR i (wa s k) else 0) + ∑ j ∈ range 20, ck s j * ps j (∑ b ∈ range 7, qq s j a b * NR s j b i) ≤ …
  · refine add_le_add (add_le_add_right (sum_le_sum fun k _ => ?_) _) (sum_le_sum fun j _ => mul_le_mul_of_nonneg_left (psm j (sum_nonneg fun b _ => ?_) (sum_le_sum fun b _ => ?_)) (ck0 ..))
    --> k : ℕ;  x✝ : k ∈ range Nw  ⊢ (if wat s k = a then ww s k * gR i (wa s k) else 0) ≤ …
    · split_ifs; /-> h✝ : wat s k = a  ⊢ ww s k * gR i (wa s k) ≤ ww s k * rexp (-wa s k * r ^ 2) -/ exacts [mul_le_mul_of_nonneg_left (h4 _ (wap ..)) (ww0 ..),le_rfl]
    --> j : ℕ;  x✝¹ : j ∈ range 20;  b : ℕ;  x✝ : b ∈ range 7  ⊢ 0 ≤ qq s j a b * NR s j b i
    · unfold qq NR p32 gR ta sw; /-> ⊢ 0 ≤ |rq s j a b| * (1 / (1 + rexp (lt s j) * |rs s b|) * √(1 / (1 + rexp (lt s j) * |rs s b|)) * if i < Nr then rexp (-(rexp (lt s j) / (1 + rexp (lt s j) * |rs s b|)) * rr (i + 1) ^ 2) else 0) -/ positivity
    --> j : ℕ;  x✝¹ : j ∈ range 20;  b : ℕ;  x✝ : b ∈ range 7
    --> ⊢ qq s j a b * NR s j b i ≤ qq s j a b * Nf (ta s j) (sw s b) (r ^ 2)
    · have := tap s j; have := sw0 s b
      --> this✝ : 0 < ta s j;  this : 0 ≤ sw s b
      exact mul_le_mul_of_nonneg_left (mul_le_mul_of_nonneg_left (h4 _ (by positivity)) (p32p (by positivity)).le) (abs_nonneg _)
lemma gsum (x) : ∑ a ∈ range 20, G (aH s a) (v3 (Rn a)) x ≤ 1.001 := by
  obtain ⟨b,hb,m⟩ := exists_min_image (range 20) (fun a => ‖x-v3 (Rn a)‖) (by simp)
  --> b : ℕ;  hb : b ∈ range 20;  m : ∀ x' ∈ range 20, ‖x - v3 (Rn b)‖ ≤ ‖x - v3 (Rn x')‖
  refine (sum_le_sum (g := fun a => (if a = b then 1 else 0)+0.00005) fun a ha => ?_).trans (by rw [sum_add_distrib,sum_ite_eq',if_pos hb]; /-> ⊢ 1 + ∑ x ∈ range 20, 5e-5 ≤ 1.001 -/ norm_num)
  --> a : ℕ;  ha : a ∈ range 20  ⊢ G (aH s a) (v3 (Rn a)) x ≤ (if a = b then 1 else 0) + 5e-5
  have p := (H.2.2.2.2.1 s hs a (Fa ha)).1
  --> p : 100 < aH s a
  split_ifs with e
  --> e : a = b  ⊢ G (aH s a) (v3 (Rn a)) x ≤ 1 + 5e-5
  · linarith [G1 (a := aH s a) (by linarith) (v3 (Rn a)) x]
  --> e : ¬a = b  ⊢ G (aH s a) (v3 (Rn a)) x ≤ 0 + 5e-5
  have d := (H.2.2.2.1 a (Fa ha) b (Fa hb)).resolve_left e
  --> d : 1 < dn a b
  rw [dn,d3,one_lt_sq_iff₀ (norm_nonneg _)] at d
  --> d : 1 < ‖v3 (Rn a) - v3 (Rn b)‖
  have t := norm_sub_le_norm_sub_add_norm_sub (v3 (Rn a)) x (v3 (Rn b)); rw [norm_sub_rev _ x] at t
  --> t : ‖v3 (Rn a) - v3 (Rn b)‖ ≤ ‖x - v3 (Rn a)‖ + ‖x - v3 (Rn b)‖
  have : 1/2 ≤ ‖x-v3 (Rn a)‖ := by linarith [m a ha]
  have : 1/4 ≤ ‖x-v3 (Rn a)‖^2 := by nlinarith
  calc _ ≤ exp (-1)^20 := by rw [← exp_nat_mul,G,exp_le_exp]; push_cast; /-> ⊢ -aH s a * ‖x - v3 (Rn a)‖ ^ 2 ≤ 20 * -1 -/ nlinarith
    _ ≤ (1/2)^20 := by gcongr; /-> ⊢ rexp (-1) ≤ 1 / 2 -/ linarith [exp_neg_one_lt_d9]
    _ ≤ _ := by norm_num
lemma oneb {u} (a : Sm1 u) : 0 ≤ lam s/2*KK u u+(∫ x, (UU s x+(kap s+∑ a ∈ range 20, kv s a))*u x^2)-(∫ x, VN x*u x^2)+∑ i ∈ range (nz s), ip (zz s i) u^2+∑ j ∈ range 7, Gp s j*ip (ph s j) u^2 := by
  obtain ⟨e0,-,-,-,wt⟩ := H.2.1 s hs
  --> e0 : 0 < eH s;  wt : ∀ k < Nw, wat s k < 20
  have p (A) (h : A ∈ range 20) : 0 < aH s A := by linarith [(H.2.2.2.2.1 s hs A (Fa h)).1]
  let c (A) : ℝ := Zn A/(2*eH s)
  have I := (HI.sum' (range 20) fun A h => (((((Gn (p A h) (v3 (Rn A))).mul (Nc.sum univ fun k => (a.d k).mul (a.d k))).add ((((Gn (p A h) (v3 (Rn A))).cm (c A^2)).add ((Gr (p A h) (v3 (Rn A))).cm (2*aH s A*c A))).mul a.n.sq)).hi).sub ((((Gn (p A h) (v3 (Rn A))).mul a.n.sq).pot (v3 (Rn A))).cm (2*c A)))).cm (eH s)
  have P := mul_nonneg e0.le (sum_nonneg fun A h => sub_nonneg.2 (hyd (p A h) (v3 (Rn A)) a (c A) (by positivity)))
  --> P : 0 ≤ eH s * ∑ i ∈ range 20, ((∫ (x : Space), G (aH s i) (v3 (Rn i)) x * ∑ k, D k u x * D k u x + (c i ^ 2 * G (aH s i) (v3 (Rn i)) x + 2 * aH s i * c i * (‖x - v3 (Rn i)‖ * G (aH s i) (v3 (Rn i)) x)) * u x ^ 2) - 2 * c i * pot (fun x => G (aH s i) (v3 (Rn i)) x * u x ^ 2) (v3 (Rn i)))
  have := ((QI s a a).add I).le ((((a.K a).cm (lam s/2)).add (((UUb s).add (.const (kap s+∑ a ∈ range 20, kv s a))).nc a.n.sq).hi).sub (.of a.n.sq.v1.i)) fun x => by
    --> x : Space
    --> ⊢ kin s * ∑ k, D k u x * D k u x + kap s * (u x * u x) - u x * W s x * u x + eH s * ∑ i ∈ range 20, (G (aH s i) (v3 (Rn i)) x * ∑ i, D i u x * D i u x + (c i ^ 2 * G (aH s i) (v3 (Rn i)) x + 2 * aH s i * c i * (‖x - v3 (Rn i)‖ * G (aH s i) (v3 (Rn i)) x)) * u x ^ 2 - 2 * c i * (1 / ‖x - v3 (Rn i)‖ * (G (aH s i) (v3 (Rn i)) x * u x ^ 2))) ≤ lam s / 2 * ∑ k, D k u x * D k u x + … - VN x * u x ^ 2
    have k0 := sum_nonneg (s:=univ) fun k _ => mul_self_nonneg (D k u x)
    --> k0 : 0 ≤ ∑ i, D i u x * D i u x
    generalize ∑ k, D k u x*D k u x = K at k0 ⊢
    --> K : ℝ;  k0 : 0 ≤ K
    --> ⊢ kin s * K + kap s * (u x * u x) - u x * W s x * u x + eH s * ∑ i ∈ range 20, (G (aH s i) (v3 (Rn i)) x * K + … - …) ≤ lam s / 2 * K + … - VN x * u x ^ 2
    have R := (sum_le_sum fun A h => rad H hs (Fa h) x).trans_eq (c := ∑ a ∈ range 20, kv s a+W s x+UU s x) (by
      --> ⊢ ∑ i ∈ range 20, ((kv s i + ∑ k ∈ range Nw, if wat s k = i then ww s k * G (wa s k) (v3 (Rn i)) x else 0) + ∑ j ∈ range 20, ck s j * ps j (vv s j i x)) = ∑ a ∈ range 20, kv s a + W s x + UU s x
      simp only [sum_add_distrib]; congr 1; congr 1
      --> ⊢ (∑ x_1 ∈ range 20, ∑ k ∈ range Nw, if wat s k = x_1 then ww s k * G (wa s k) (v3 (Rn x_1)) x else 0) = W s x
      · rw [sum_comm]; /-> ⊢ (∑ y ∈ range Nw, ∑ x_1 ∈ range 20, if wat s y = x_1 then ww s y * G (wa s y) (v3 (Rn x_1)) x else 0) = W s x -/ exact sum_congr rfl fun k hk => by rw [sum_ite_eq,if_pos (mem_range.2 (wt k (Fa hk)))]; /-> k : ℕ;  hk : k ∈ range Nw  ⊢ ww s k * G (wa s k) (v3 (Rn (wat s k))) x = ww s k * (fun k => G (wa s k) (v3 (wc s k))) k x -/ rfl
      --> ⊢ ∑ x_1 ∈ range 20, ∑ j ∈ range 20, ck s j * ps j (vv s j x_1 x) = UU s x
      · rw [sum_comm]; /-> ⊢ ∑ y ∈ range 20, ∑ x_1 ∈ range 20, ck s y * ps y (vv s y x_1 x) = UU s x -/ simp only [UU,mul_sum])
    --> R : ∑ i ∈ range 20, ↑(Zn i) * ((1 - G (aH s i) (v3 (Rn i)) x) / ‖x - v3 (Rn i)‖ + aH s i * ‖x - v3 (Rn i)‖ * G (aH s i) (v3 (Rn i)) x + ↑(Zn i) / (4 * eH s) * G (aH s i) (v3 (Rn i)) x) ≤ ∑ a ∈ range 20, kv s a + W s x + UU s x
    have S := add_le_add (mul_le_mul_of_nonneg_left R (sq_nonneg (u x))) (mul_le_mul_of_nonneg_left (gsum H hs x) (mul_nonneg e0.le k0))
    --> S : u x ^ 2 * ∑ i ∈ range 20, ↑(Zn i) * ((1 - G (aH s i) (v3 (Rn i)) x) / ‖x - v3 (Rn i)‖ + aH s i * ‖x - v3 (Rn i)‖ * G (aH s i) (v3 (Rn i)) x + ↑(Zn i) / (4 * eH s) * G (aH s i) (v3 (Rn i)) x) + eH s * K * ∑ a ∈ range 20, G (aH s a) (v3 (Rn a)) x ≤ u x ^ 2 * (∑ a ∈ range 20, kv s a + W s x + UU s x) + eH s * K * 1.001
    have q {a b c d e : ℝ} (h : b+e ≤ d-a+0*c) : a+b ≤ d-e := by linarith
    refine q (c:=0) (le_trans (le_of_eq ?_) (S.trans_eq (by rw [kin]; /-> ⊢ u x ^ 2 * (∑ a ∈ range 20, kv s a + W s x + UU s x) + eH s * K * 1.001 = … - ((lam s / 2 - 1.001 * eH s) * K + kap s * (u x * u x) - u x * W s x * u x) + 0 * 0 -/ ring)))
    --> ⊢ … + VN x * u x ^ 2 = u x ^ 2 * ∑ i ∈ range 20, ↑(Zn i) * ((1 - G (aH s i) (v3 (Rn i)) x) / ‖x - v3 (Rn i)‖ + aH s i * ‖x - v3 (Rn i)‖ * G (aH s i) (v3 (Rn i)) x + ↑(Zn i) / (4 * eH s) * G (aH s i) (v3 (Rn i)) x) + eH s * K * ∑ a ∈ range 20, G (aH s a) (v3 (Rn a)) x
    simp only [VN,mul_sum,sum_mul,← sum_add_distrib]; refine sum_congr rfl fun A _ => ?_
    --> A : ℕ;  x✝ : A ∈ range 20  ⊢ (long)
    simp only [c,div_eq_mul_inv _ ‖_‖]; generalize ‖x-v3 (Rn A)‖⁻¹ = z; field_simp; /-> z : ℝ  ⊢ (long) -/ ring
  --> this : QQ s u u + eH s * ∑ i ∈ range 20, ((∫ (x : Space), G (aH s i) (v3 (Rn i)) x * ∑ i, D i u x * D i u x + (c i ^ 2 * G (aH s i) (v3 (Rn i)) x + 2 * aH s i * c i * (‖x - v3 (Rn i)‖ * G (aH s i) (v3 (Rn i)) x)) * u x ^ 2) - 2 * c i * pot (fun x => G (aH s i) (v3 (Rn i)) x * u x ^ 2) (v3 (Rn i))) ≤ (lam s / 2 * KK u u + ∫ (x : Space), (UU s x + (kap s + ∑ a ∈ range 20, kv s a)) * u x ^ 2) - ∫ (x : Space), VN x * u x ^ 2
  linarith [lehm H hs a]
lemma ph1 {a} (h : a ∈ range 7) : ip (ph s a) (ph s a) = 1 := by
  have p := (H.2.2.2.2.2.2.1 s hs a (Fa h)).1
  --> p : 0 < cn s a
  refine (HI.ll (fun p q => iS s (11*a+p) (11*a+q)) ..).e.trans ?_
  --> ⊢ ∑ i ∈ range 11, ∑ j ∈ range 11, cf s a i * cf s a j * Sm s (11 * a + i) (11 * a + j) = 1
  simp only [cf,div_mul_div_comm,mul_self_sqrt p.le]; simp only [div_mul_eq_mul_div,← sum_div]; /-> ⊢ (∑ i ∈ range 11, ∑ i_1 ∈ range 11, cr s a i * cr s a i_1 * Sm s (11 * a + i) (11 * a + i_1)) / cn s a = 1 -/ exact div_self p.ne'
lemma pairs {n} {F : Cf (n+1) → ℝ} (a : As F) (u : ip F F = 1) {w} (I : HI (fun X => (∑ i, ∑ j ∈ Iio i, wR s (X i) (X j))*F X^2) w) :
    ∑ A ∈ range 7, (ep s A-2*Gp s A+Gp s A*∑ i, ip F (O i (ph s A) (ph s A) F)) ≤ w := by
  have o : 0 < om s := exp_pos _
  have gb : B2 (G (om s)) := Gb o.le _ _
  have N (A i j) := a.n.pp (phn s A) i j
  --> N : ∀ (A : ℕ) (i j : Fin (n + 1)), Nc (PP F (ph s A) i j)
  have L := (HI.sum (Sp true) fun i => HI.sum (Sp false) fun j => (HI.sum (range 7) fun A => ((a.n.mul (N A i j)).mb (gb.ij i j)).hi.cm (2*al s A)).sub (HI.sum (range 7) fun A => HI.sum (range 7) fun B => (((N A i j).mul (N B i j)).mb ((wTb s).ij i j)).hi.cm (al s A*al s B))).lae I (by
    --> ⊢ ∀ᵐ (x : Cf (n + 1)), ∑ i ∈ Sp true, ∑ i_1 ∈ Sp false, (∑ i_2 ∈ range 7, 2 * al s i_2 * (F x * PP F (ph s i_2) i i_1 x * G (om s) (x i) (x i_1)) - ∑ i_2 ∈ range 7, ∑ i_3 ∈ range 7, al s i_2 * al s i_3 * (PP F (ph s i_2) i i_1 x * PP F (ph s i_3) i i_1 x * wT s (x i) (x i_1))) ≤ (∑ i, ∑ j < i, wR s (x i) (x j)) * F x ^ 2
    filter_upwards [aene] with X hX
    --> X : Cf (n + 1);  hX : ∀ (i j : Fin (n + 1)), i ≠ j → X i ≠ X j
    --> ⊢ ∑ i ∈ Sp true, ∑ i_1 ∈ Sp false, (∑ i_2 ∈ range 7, 2 * al s i_2 * (F X * PP F (ph s i_2) i i_1 X * G (om s) (X i) (X i_1)) - ∑ i_2 ∈ range 7, ∑ i_3 ∈ range 7, al s i_2 * al s i_3 * (PP F (ph s i_2) i i_1 X * PP F (ph s i_3) i i_1 X * wT s (X i) (X i_1))) ≤ (∑ i, ∑ j < i, wR s (X i) (X j)) * F X ^ 2
    have p (i j) (h : j ∈ Iio i) := mul_nonneg (wRp H hs (hX i j (mem_Iio.1 h).ne')).1 (sq_nonneg (F X))
    --> p : ∀ (i j : Fin (n + 1)), j ∈ Iio i → 0 ≤ wR s (X i) (X j) * F X ^ 2
    rw [sum_comm]; simp only [sum_mul]
    --> ⊢ ∑ y ∈ Sp false, ∑ x ∈ Sp true, (∑ i ∈ range 7, 2 * al s i * (F X * PP F (ph s i) x y X * G (om s) (X x) (X y)) - ∑ i ∈ range 7, ∑ i_1 ∈ range 7, al s i * al s i_1 * (PP F (ph s i) x y X * PP F (ph s i_1) x y X * wT s (X x) (X y))) ≤ ∑ x, ∑ i < x, wR s (X x) (X i) * F X ^ 2
    refine le_trans (sum_le_sum fun j hj => ?_) (sum_le_univ_sum_of_nonneg fun i => sum_nonneg (p i))
    --> j : Fin (n + 1);  hj : j ∈ Sp false
    --> ⊢ ∑ x ∈ Sp true, (∑ i ∈ range 7, 2 * al s i * (F X * PP F (ph s i) x j X * G (om s) (X x) (X j)) - ∑ i ∈ range 7, ∑ i_1 ∈ range 7, al s i * al s i_1 * (PP F (ph s i) x j X * PP F (ph s i_1) x j X * wT s (X x) (X j))) ≤ ∑ i < j, wR s (X j) (X i) * F X ^ 2
    refine le_trans (sum_le_sum fun i hi => ?_) (sum_le_sum_of_subset_of_nonneg (s := Sp true) (fun i hi => by simp [Sp] at hi hj ⊢; omega) fun i h _ => p j i h)
    --> i : Fin (n + 1);  hi : i ∈ Sp true
    --> ⊢ ∑ i_1 ∈ range 7, 2 * al s i_1 * (F X * PP F (ph s i_1) i j X * G (om s) (X i) (X j)) - ∑ i_1 ∈ range 7, ∑ i_2 ∈ range 7, al s i_1 * al s i_2 * (PP F (ph s i_1) i j X * PP F (ph s i_2) i j X * wT s (X i) (X j)) ≤ wR s (X j) (X i) * F X ^ 2
    have := sub_le_iff_le_add.2 ((wRp H hs (hX i j (Spn (by simp) hi hj))).2 (F X) (∑ A ∈ range 7, al s A*PP F (ph s A) i j X))
    --> this : 2 * ((F X * ∑ A ∈ range 7, al s A * PP F (ph s A) i j X) * G (om s) (X i) (X j)) - ((∑ A ∈ range 7, al s A * PP F (ph s A) i j X) * ∑ A ∈ range 7, al s A * PP F (ph s A) i j X) * wT s (X i) (X j) ≤ wR s (X i) (X j) * F X ^ 2
    refine le_trans (le_of_eq ?_) (this.trans_eq (by simp only [wR,Gs _ (X i),norm_sub_rev (X i)]))
    --> ⊢ … = 2 * ((F X * ∑ A ∈ range 7, al s A * PP F (ph s A) i j X) * G (om s) (X i) (X j)) - ((∑ A ∈ range 7, al s A * PP F (ph s A) i j X) * ∑ A ∈ range 7, al s A * PP F (ph s A) i j X) * wT s (X i) (X j)
    rw [sum_mul_sum]; simp only [mul_sum,sum_mul]; congr 1
    --> ⊢ … = ∑ i_1 ∈ range 7, 2 * (F X * (al s i_1 * PP F (ph s i_1) i j X) * G (om s) (X i) (X j))
    · congr! 1; /-> a✝ : x✝ ∈ range 7  ⊢ 2 * al s x✝ * (F X * PP F (ph s x✝) i j X * G (om s) (X i) (X j)) = 2 * (F X * (al s x✝ * PP F (ph s x✝) i j X) * G (om s) (X i) (X j)) -/ ring
    --> ⊢ … = ∑ x ∈ range 7, ∑ i_1 ∈ range 7, al s x * PP F (ph s x) i j X * (al s i_1 * PP F (ph s i_1) i j X) * wT s (X i) (X j)
    · congr! 2; /-> a✝¹ : x✝¹ ∈ range 7;  a✝ : x✝ ∈ range 7  ⊢ al s x✝¹ * al s x✝ * (PP F (ph s x✝¹) i j X * PP F (ph s x✝) i j X * wT s (X i) (X j)) = al s x✝¹ * PP F (ph s x✝¹) i j X * (al s x✝ * PP F (ph s x✝) i j X) * wT s (X i) (X j) -/ ring)
  --> L : ∑ i ∈ Sp true, ∑ i_1 ∈ Sp false, ((∑ i_2 ∈ range 7, 2 * al s i_2 * ∫ (x : Cf (n + 1)), F x * PP F (ph s i_2) i i_1 x * G (om s) (x i) (x i_1)) - ∑ i_2 ∈ range 7, ∑ i_3 ∈ range 7, al s i_2 * al s i_3 * ∫ (x : Cf (n + 1)), PP F (ph s i_2) i i_1 x * PP F (ph s i_3) i i_1 x * wT s (x i) (x i_1)) ≤ w
  refine (sum_le_sum fun A h => core (v := vh s A A (om s)) a (phn s A) (ph1 H hs h) u o (Nc.sum _ fun _ => Nc.sum _ fun _ => (Gn (vap ..) _).cm _) (fun x => (vhI s A A o.le x).e) (JpI s A A o.le) (V2I s A) (H.2.2.2.2.2.2.1 s hs A (Fa h)).2).trans (le_trans ?_ L)
  --> ⊢ ∑ i ∈ range 7, (2 * al s i * Om2 F (ph s i) (G (om s)) - Js s i * Om2 F (ph s i) fun x x_1 => 1) ≤ ∑ i ∈ Sp true, ∑ i_1 ∈ Sp false, ((∑ i_2 ∈ range 7, 2 * al s i_2 * ∫ (x : Cf (n + 1)), F x * PP F (ph s i_2) i i_1 x * G (om s) (x i) (x i_1)) - ∑ i_2 ∈ range 7, ∑ i_3 ∈ range 7, al s i_2 * al s i_3 * ∫ (x : Cf (n + 1)), PP F (ph s i_2) i i_1 x * PP F (ph s i_3) i i_1 x * wT s (x i) (x i_1))
  conv_lhs => simp only [Om2,mul_sum,← sum_sub_distrib,mul_one]
  --> ⊢ ∑ x ∈ range 7, ∑ x_1 ∈ Sp true, ∑ x_2 ∈ Sp false, ((2 * al s x * ∫ (X : Cf (n + 1)), F X * PP F (ph s x) x_1 x_2 X * G (om s) (X x_1) (X x_2)) - Js s x * ∫ (X : Cf (n + 1)), F X * PP F (ph s x) x_1 x_2 X) ≤ …
  rw [sum_comm]; refine sum_le_sum fun i hi => ?_
  --> i : Fin (n + 1);  hi : i ∈ Sp true
  --> ⊢ ∑ x ∈ range 7, ∑ x_1 ∈ Sp false, ((2 * al s x * ∫ (X : Cf (n + 1)), F X * PP F (ph s x) i x_1 X * G (om s) (X i) (X x_1)) - Js s x * ∫ (X : Cf (n + 1)), F X * PP F (ph s x) i x_1 X) ≤ …
  rw [sum_comm]; refine sum_le_sum fun j hj => ?_
  --> j : Fin (n + 1);  hj : j ∈ Sp false
  --> ⊢ ∑ x ∈ range 7, ((2 * al s x * ∫ (X : Cf (n + 1)), F X * PP F (ph s x) i j X * G (om s) (X i) (X j)) - Js s x * ∫ (X : Cf (n + 1)), F X * PP F (ph s x) i j X) ≤ (∑ i_1 ∈ range 7, 2 * al s i_1 * ∫ (x : Cf (n + 1)), F x * PP F (ph s i_1) i j x * G (om s) (x i) (x j)) - ∑ i_1 ∈ range 7, ∑ i_2 ∈ range 7, al s i_1 * al s i_2 * ∫ (x : Cf (n + 1)), PP F (ph s i_1) i j x * PP F (ph s i_2) i j x * wT s (x i) (x j)
  rw [sum_sub_distrib]; refine sub_le_sub_left ?_ _
  --> ⊢ … ≤ ∑ x ∈ range 7, Js s x * ∫ (X : Cf (n + 1)), F X * PP F (ph s x) i j X
  refine (sum_le_sum fun A hA => sum_le_sum fun B hB => ((le_abs_self _).trans_eq (abs_mul _ _)).trans (mul_le_mul_of_nonneg_left (cross a.n (phn s A) (phn s B) (ph1 H hs hA) (ph1 H hs hB) (wTb s) (J2I s A B) (Spn (by simp) hi hj)) (abs_nonneg _))).trans_eq ?_
  --> ⊢ ∑ i_1 ∈ range 7, ∑ i_2 ∈ range 7, |al s i_1 * al s i_2| * (|J2 s i_1 i_2| * (ip F (PP F (ph s i_1) i j) + ip F (PP F (ph s i_2) i j)) / 2) = …
  simp only [Js,mul_add,add_div,sum_div,add_mul,sum_mul,sum_add_distrib,abs_mul,ip]; congr 1
  --> ⊢ ∑ x ∈ range 7, ∑ x_1 ∈ range 7, |al s x| * |al s x_1| * ((|J2 s x x_1| * ∫ (x_2 : Cf (n + 1)), F x_2 * PP F (ph s x) i j x_2) / 2) = ∑ x ∈ range 7, ∑ i_1 ∈ range 7, |al s x| * |al s i_1| * |J2 s x i_1| / 2 * …
  · congr! 2; /-> a✝¹ : x✝¹ ∈ range 7;  a✝ : x✝ ∈ range 7  ⊢ |al s x✝¹| * |al s x✝| * ((|J2 s x✝¹ x✝| * ∫ (x : Cf (n + 1)), F x * PP F (ph s x✝¹) i j x) / 2) = |al s x✝¹| * |al s x✝| * |J2 s x✝¹ x✝| / 2 * ∫ (X : Cf (n + 1)), F X * PP F (ph s x✝¹) i j X -/ ring
  --> ⊢ ∑ x ∈ range 7, ∑ x_1 ∈ range 7, |al s x| * |al s x_1| * ((|J2 s x x_1| * ∫ (x : Cf (n + 1)), F x * PP F (ph s x_1) i j x) / 2) = ∑ x ∈ range 7, ∑ i_1 ∈ range 7, |al s i_1| * |al s x| * |J2 s i_1 x| / 2 * …
  · rw [sum_comm]; congr! 2; /-> a✝¹ : x✝¹ ∈ range 7;  a✝ : x✝ ∈ range 7  ⊢ |al s x✝| * |al s x✝¹| * ((|J2 s x✝ x✝¹| * ∫ (x : Cf (n + 1)), F x * PP F (ph s x✝¹) i j x) / 2) = |al s x✝| * |al s x✝¹| * |J2 s x✝ x✝¹| / 2 * ∫ (X : Cf (n + 1)), F X * PP F (ph s x✝¹) i j X -/ ring
lemma lower {F} (h : (molecule 54 27 nuclei).IsState F) : EL s+nuclearRepulsion nuclei ≤ (molecule 54 27 nuclei).energy F+(lam s-1)*∫ X, kinetic (fun _ => 1) F X := by
  obtain ⟨c,cs,p,u⟩ := h
  --> c : ContDiff ℝ (↑⊤) F;  cs : HasCompactSupport F;  p : (molecule 54 27 nuclei).Allowed F
  --> u : ∫ (x : Fin 54 → Space), F x ^ 2 = 1
  have n : Nc F := Nc.cs envnc c.continuous cs
  have a : As (n:=53) F := ⟨n,p⟩
  have d := DIn (n:=53) c cs
  --> d : ∀ (i : Fin (53 + 1)) (k : Fin 3), Nc (DI i k F)
  have U : HI _ _ := ⟨n.sq.int,u⟩
  --> U : HI (fun x => F x ^ 2) 1
  have u : ip F F = 1 := by simpa only [ip,pow_two] using u
  have K (i) := (Nc.sum univ fun k => (d i k).mul (d i k)).hi
  --> K : ∀ (i : Fin (53 + 1)), HI (fun x => ∑ i_1, DI i i_1 F x * DI i i_1 F x) (∫ (x : Cf (53 + 1)), ∑ i_1, DI i i_1 F x * DI i i_1 F x)
  have T := ((HI.sum univ K).cm (1/2)).c (kine (F:=F)) rfl
  --> T : HI (kinetic (fun x => 1) F) (1 / 2 * ∑ i, ∫ (x : Cf (53 + 1)), ∑ i_1, DI i i_1 F x * DI i i_1 F x)
  have V (i) := HI.of (Nc.vn (n:=53) n.sq i)
  --> V : ∀ (i : Fin (53 + 1)), HI (fun X => VN (X i) * F X ^ 2) (∫ (x : Cf (53 + 1)), VN (x i) * F x ^ 2)
  have B (i : Fin 54) := ((((UUb s).add (.const (kap s+∑ a ∈ range 20, kv s a))).cp fun X : Cf 54 => X i).nc n.sq).hi
  --> B : ∀ (i : Fin 54), HI (fun x => (UU s (x i) + (kap s + ∑ a ∈ range 20, kv s a)) * F x ^ 2) (∫ (x : Cf 54), (UU s (x i) + (kap s + ∑ a ∈ range 20, kv s a)) * F x ^ 2)
  have C := HI.of (Nc.co (n:=53) n.sq)
  --> C : HI (fun X => coulomb nuclei X * F X ^ 2) (∫ (x : Fin (53 + 1) → Space), coulomb nuclei x * F x ^ 2)
  have E : (molecule 54 27 nuclei).energy F = _ := (((T.add C).add (U.cm (nuclearRepulsion nuclei))).c (fun X => by simp only [molecule]; ring) rfl).e
  --> E : (molecule 54 27 nuclei).energy F = ((1 / 2 * ∑ i, ∫ (x : Cf (53 + 1)), ∑ i_1, DI i i_1 F x * DI i i_1 F x) + ∫ (x : Fin (53 + 1) → Space), coulomb nuclei x * F x ^ 2) + nuclearRepulsion nuclei * 1
  have O1 := sum_nonneg (s:=univ) fun (i : Fin 54) _ => (((((((K i).res i).cm (lam s/2)).add ((B i).res i)).sub ((V i).res i)).add (HI.sum (range (nz s)) fun j => Osl n n i (zzn s j) (zzn s j))).add (HI.sum (range 7) fun j => (Osl n n i (phn s j) (phn s j)).cm (Gp s j))).nn fun X => by
    --> i : Fin 54;  x✝ : i ∈ univ;  X : Cf (53 + 1)  ⊢ (long)
    have e := Dsl (n:=53) (c.differentiable (by simp)) X i
    --> e : ∀ (k : Fin 3) (y : Space), D k (fun y => F (update X i y)) y = DI i k F (update X i y)  ⊢ (long)
    have S : Sm1 fun y => F (update X i y) := ⟨c.comp (contDiff_update _ X i),n.sl X i,fun k => ((d i k).sl X i).c (e k)⟩
    have := mul_nonneg (rho0 (X i)) (oneb H hs S)
    --> this : 0 ≤ rho (X i) * ((((lam s / 2 * KK (fun y => F (update X i y)) fun y => F (update X i y)) + ∫ (x : Space), (UU s x + (kap s + ∑ a ∈ range 20, kv s a)) * F (update X i x) ^ 2) - ∫ (x : Space), VN x * F (update X i x) ^ 2) + ∑ i_1 ∈ range (nz s), (ip (zz s i_1) fun y => F (update X i y)) ^ 2 + ∑ j ∈ range 7, Gp s j * (ip (ph s j) fun y => F (update X i y)) ^ 2)
    --> ⊢ (long)
    rw [← (S.K S).e] at this
    --> this : 0 ≤ rho (X i) * ((((lam s / 2 * ∫ (x : Space), ∑ k, D k (fun y => F (update X i y)) x * D k (fun y => F (update X i y)) x) + …) - …) + … + …)
    --> ⊢ (long)
    simp only [e,update_self,mul_left_comm (Gp ..) (rho _),← mul_sum,← pow_two] at this ⊢; linarith
  --> O1 : 0 ≤ ∑ i, ((((lam s / 2 * ∫ (x : Cf (53 + 1)), ∑ i_1, DI i i_1 F x * DI i i_1 F x) + ∫ (x : Cf 54), (UU s (x i) + (kap s + ∑ a ∈ range 20, kv s a)) * F x ^ 2) - ∫ (x : Cf (53 + 1)), VN (x i) * F x ^ 2) + ∑ i_1 ∈ range (nz s), ip F (O i (zz s i_1) (zz s i_1) F) + ∑ i_1 ∈ range 7, Gp s i_1 * ip F (O i (ph s i_1) (ph s i_1) F))
  have R : HI (fun X : Cf 54 => (∑ i, ∑ j ∈ Iio i, wR s (X i) (X j))*F X^2) _ := .of ((HI.sum univ fun (i : Fin 54) => HI.sum (Iio i) fun j => ((HI.of (Nc.ee (n:=53) n.sq i j)).add (U.cm 0.000005)).sub ((Bd.sum (range 20) fun l => (Bd.const (ck s l)).mul (Gb (tap s l).le (fun X : Cf 54 => X i) (fun X => X j))).nc n.sq).hi).c (fun X => by simp only [sum_mul,wR,sub_mul,add_mul]) rfl).i
  --> R : HI (fun X => (∑ i, ∑ j < i, wR s (X i) (X j)) * F X ^ 2) (∫ (x : Cf 54), (∑ i, ∑ j < i, wR s (x i) (x j)) * F x ^ 2)
  have P := pairs H hs a u R
  --> P : ∑ A ∈ range 7, (ep s A - 2 * Gp s A + Gp s A * ∑ i, ip F (O i (ph s A) (ph s A) F)) ≤ ∫ (x : Cf 54), (∑ i, ∑ j < i, wR s (x i) (x j)) * F x ^ 2
  have M := ((R.add (HI.sum univ B)).sub (HI.sum univ V)).le (C.add (U.cm (∑ j ∈ range 20, ck s j*cost s j+0.00729+54*(kap s+∑ a ∈ range 20, kv s a)))) fun X => by
    --> X : Cf 54
    --> ⊢ (∑ i, ∑ j < i, wR s (X i) (X j)) * F X ^ 2 + ∑ i, (UU s (X i) + (kap s + ∑ a ∈ range 20, kv s a)) * F X ^ 2 - ∑ i, VN (X i) * F X ^ 2 ≤ coulomb nuclei X * F X ^ 2 + (∑ j ∈ range 20, ck s j * cost s j + 729e-5 + 54 * (kap s + ∑ a ∈ range 20, kv s a)) * F X ^ 2
    simp only [← sum_mul,← add_mul,← sub_mul]; refine mul_le_mul_of_nonneg_right ?_ (sq_nonneg _)
    --> ⊢ ∑ i, ∑ j < i, wR s (X i) (X j) + ∑ i, … - ∑ i, VN (X i) ≤ coulomb nuclei X + …
    have A := sum_le_sum (s := range 20) fun j _ => mul_le_mul_of_nonneg_left (onsj s j X) (ck0 s j)
    --> A : ∑ i ∈ range 20, ck s i * (∑ i_1, ∑ a ∈ range 20, ps i (vv s i a (X i_1)) - cost s i) ≤ ∑ i ∈ range 20, ck s i * ∑ i_1, ∑ l < i_1, G (ta s i) (X i_1) (X l)
    have e : ∑ i : Fin 54, ∑ j ∈ Iio i, (0.000005:ℝ) ≤ 0.00729 := by simp only [sum_const,Fin.card_Iio,← sum_smul,show ∑ i : Fin 54, i.val = 1431 by decide]; /-> ⊢ 1431 • 5e-6 ≤ 729e-5 -/ norm_num
    simp only [mul_sub,sum_sub_distrib] at A
    --> A : ∑ x ∈ range 20, ck s x * ∑ i, ∑ a ∈ range 20, ps x (vv s x a (X i)) - ∑ x ∈ range 20, ck s x * cost s x ≤ …
    simp only [coul,wR,UU,sum_sub_distrib,sum_add_distrib,sum_const (s := (univ : Finset (Fin 54))),card_univ,Fintype.card_fin,nsmul_eq_mul,Nat.cast_ofNat]
    --> ⊢ ∑ x, ∑ x_1 < x, 1 / ‖X x - X x_1‖ + ∑ x, ∑ x < x, 5e-6 - ∑ x, ∑ x_1 < x, ∑ j ∈ range 20, ck s j * G (ta s j) (X x) (X x_1) + (∑ x, ∑ j ∈ range 20, ck s j * ∑ a ∈ range 20, ps j (vv s j a (X x)) + …) - ∑ i, VN (X i) ≤ ∑ i, ∑ j < i, 1 / ‖X i - X j‖ - ∑ i, VN (X i) + (∑ j ∈ range 20, ck s j * cost s j + 729e-5 + 54 * (kap s + ∑ a ∈ range 20, kv s a))
    simp only [sum_comm (γ := Fin 54) (t := range 20),← mul_sum] at A ⊢; /-> A : ∑ x ∈ range 20, ck s x * ∑ y ∈ range 20, ∑ x_1, ps x (vv s x y (X x_1)) - ∑ x ∈ range 20, ck s x * cost s x ≤ …  ⊢ … - ∑ x ∈ range 20, ck s x * ∑ i, ∑ i_1 < i, G (ta s x) (X i) (X i_1) + (∑ x ∈ range 20, ck s x * ∑ y ∈ range 20, ∑ x_1, ps x (vv s x y (X x_1)) + …) - ∑ i, VN (X i) ≤ … -/ linarith
  --> M : ((∫ (x : Cf 54), (∑ i, ∑ j < i, wR s (x i) (x j)) * F x ^ 2) + ∑ i, ∫ (x : Cf 54), (UU s (x i) + (kap s + ∑ a ∈ range 20, kv s a)) * F x ^ 2) - ∑ i, ∫ (x : Cf (53 + 1)), VN (x i) * F x ^ 2 ≤ (∫ (x : Fin (53 + 1) → Space), coulomb nuclei x * F x ^ 2) + (∑ j ∈ range 20, ck s j * cost s j + 729e-5 + 54 * (kap s + ∑ a ∈ range 20, kv s a)) * 1
  have Z : ∑ j ∈ range (nz s), ∑ i, ip F (O (n:=53) i (zz s j) (zz s j) F) ≤ 2*TR s := by
    grw [← trace H hs]; rw [mul_sum]; refine sum_le_sum fun j _ => ?_
    --> j : ℕ;  x✝ : j ∈ range (nz s)  ⊢ ∑ i, ip F (O i (zz s j) (zz s j) F) ≤ 2 * ip (zz s j) (zz s j)
    have b (b) := bes a b (zzn s j)
    --> b : ∀ (b : Bool), ip F (Y b (zz s j) (zz s j) F) ≤ ip (zz s j) (zz s j) * ip F F
    simp only [u,ipY n n _ (zzn s j) (zzn s j)] at b
    --> b : ∀ (b : Bool), ∑ i ∈ Sp b, ip F (O i (zz s j) (zz s j) F) ≤ ip (zz s j) (zz s j) * 1
    rw [← Sps]; /-> ⊢ ∑ i ∈ Sp true, ip F (O i (zz s j) (zz s j) F) + ∑ i ∈ Sp false, ip F (O i (zz s j) (zz s j) F) ≤ 2 * ip (zz s j) (zz s j) -/ linarith [b true,b false]
  simp only [sum_add_distrib,sum_sub_distrib,sum_comm (s := (univ : Finset (Fin 54))) (t := range _),← mul_sum] at O1
  --> O1 : 0 ≤ (((lam s / 2 * ∑ i, …) + ∑ x, ∫ (x_1 : Cf 54), (UU s (x_1 x) + (kap s + ∑ a ∈ range 20, kv s a)) * F x_1 ^ 2) - ∑ x, ∫ (x_1 : Cf (53 + 1)), VN (x_1 x) * F x_1 ^ 2) + ∑ y ∈ range (nz s), ∑ x, ip F (O x (zz s y) (zz s y) F) + ∑ x ∈ range 7, Gp s x * ∑ i, ip F (O i (ph s x) (ph s x) F)
  rw [sum_add_distrib] at P
  --> P : ∑ x ∈ range 7, (ep s x - 2 * Gp s x) + ∑ x ∈ range 7, Gp s x * ∑ i, ip F (O i (ph s x) (ph s x) F) ≤ …
  rw [E,T.e,EL]; /-> ⊢ ∑ a ∈ range 7, (ep s a - 2 * Gp s a) - ∑ j ∈ range 20, ck s j * cost s j - 729e-5 - 54 * (kap s + ∑ a ∈ range 20, kv s a) - 2 * TR s + nuclearRepulsion nuclei ≤ ((1 / 2 * ∑ i, ∫ (x : Cf (53 + 1)), ∑ i_1, DI i i_1 F x * DI i i_1 F x) + ∫ (x : Fin (53 + 1) → Space), coulomb nuclei x * F x ^ 2) + nuclearRepulsion nuclei * 1 + (lam s - 1) * (1 / 2 * ∑ i, ∫ (x : Cf (53 + 1)), ∑ i_1, DI i i_1 F x * DI i i_1 F x) -/ linarith
end
lemma final (H : Facts) {a b : ℝ} (ha : a < (EL 1-EU)/(lam 1-1)) (hb : (EU-EL 0)/(1-lam 0) < b) : Claim a ∧ ¬Claim b := by
  obtain ⟨-,l0,l1,-⟩ := H.2.2.2.2.2.2.2.2.2.2.2.2.2.2.1
  --> l0 : lam 0 < 1;  l1 : 1 < lam 1
  have L0 := @lower H 0 (by simp); have L1 := @lower H 1 (by simp); have U := @upper H
  --> L0 : ∀ {F : (Fin 54 → Space) → ℝ}, (molecule 54 27 nuclei).IsState F → EL 0 + nuclearRepulsion nuclei ≤ (molecule 54 27 nuclei).energy F + (lam 0 - 1) * ∫ (X : Fin 54 → Space), kinetic (fun x => 1) F X
  --> L1 : ∀ {F : (Fin 54 → Space) → ℝ}, (molecule 54 27 nuclei).IsState F → EL 1 + nuclearRepulsion nuclei ≤ (molecule 54 27 nuclei).energy F + (lam 1 - 1) * ∫ (X : Fin 54 → Space), kinetic (fun x => 1) F X
  --> U : ∀ {m : ℝ}, EU + nuclearRepulsion nuclei < m → ∃ ψ, (molecule 54 27 nuclei).IsState ψ ∧ (molecule 54 27 nuclei).energy ψ < m
  unfold Claim quantity Particles.groundValue
  generalize molecule 54 27 nuclei = S at *
  --> S : Particles 54
  --> L0 : ∀ {F : (Fin 54 → Space) → ℝ}, S.IsState F → EL 0 + nuclearRepulsion nuclei ≤ S.energy F + …
  --> L1 : ∀ {F : (Fin 54 → Space) → ℝ}, S.IsState F → EL 1 + nuclearRepulsion nuclei ≤ S.energy F + …
  --> U : ∀ {m : ℝ}, EU + nuclearRepulsion nuclei < m → ∃ ψ, S.IsState ψ ∧ S.energy ψ < m
  --> ⊢ a ≤ sSup {a | ∃ ε > 0, ∀ (ψ : (Fin 54 → Space) → ℝ), S.IsState ψ → S.energy ψ ≤ S.groundEnergy + ε → a ≤ (fun ψ => ∫ (x : Fin 54 → Space), kinetic (fun x => 1) ψ x) ψ} ∧ ¬b ≤ sSup {a | ∃ ε > 0, ∀ (ψ : (Fin 54 → Space) → ℝ), S.IsState ψ → S.energy ψ ≤ S.groundEnergy + ε → a ≤ (fun ψ => ∫ (x : Fin 54 → Space), kinetic (fun x => 1) ψ x) ψ}
  generalize nuclearRepulsion nuclei = v at *
  --> v : ℝ;  L0 : ∀ {F : (Fin 54 → Space) → ℝ}, S.IsState F → EL 0 + v ≤ …
  --> L1 : ∀ {F : (Fin 54 → Space) → ℝ}, S.IsState F → EL 1 + v ≤ …
  --> U : ∀ {m : ℝ}, EU + v < m → ∃ ψ, S.IsState ψ ∧ S.energy ψ < m
  have B : BddBelow (S.energy '' {ψ | S.IsState ψ}) := ⟨EL 0+v,by
    --> ⊢ EL 0 + v ∈ lowerBounds (S.energy '' {ψ | S.IsState ψ})
    rintro _ ⟨ψ,h,rfl⟩
    --> ψ : (Fin 54 → Space) → ℝ;  h : ψ ∈ {ψ | S.IsState ψ}  ⊢ EL 0 + v ≤ S.energy ψ
    have : 0 ≤ ∫ X, kinetic (fun _ => 1) ψ X := integral_nonneg fun X => by unfold kinetic; /-> X : Fin 54 → Space  ⊢ 0 X ≤ ∑ i, ∑ k, (fderiv ℝ ψ X) (Pi.single i (EuclideanSpace.single k 1)) ^ 2 / (2 * (fun x => 1) i) -/ positivity
    --> this : 0 ≤ ∫ (X : Fin 54 → Space), kinetic (fun x => 1) ψ X
    nlinarith [L0 h]⟩
  have g : S.groundEnergy ≤ EU+v := le_of_forall_gt fun m h => by
    --> m : ℝ;  h : EU + v < m  ⊢ S.groundEnergy < m
    obtain ⟨ψ,p,q⟩ := U h; /-> ψ : (Fin 54 → Space) → ℝ;  p : S.IsState ψ;  q : S.energy ψ < m -/ exact (csInf_le B ⟨ψ,p,rfl⟩).trans_lt q
  obtain ⟨c,hb,hc⟩ := exists_between hb
  --> c : ℝ;  hb : (EU - EL 0) / (1 - lam 0) < c;  hc : c < b
  rw [lt_div_iff₀ (by linarith)] at ha; rw [div_lt_iff₀ (by linarith)] at hb
  --> ha : a * (lam 1 - 1) < EL 1 - EU;  hb : EU - EL 0 < c * (1 - lam 0)
  have q (T : Set ℝ) (p : a ∈ T) (q : ∀ x ∈ T, x ≤ c) : a ≤ sSup T ∧ ¬b ≤ sSup T := ⟨le_csSup ⟨c,q⟩ p,((csSup_le ⟨a,p⟩ q).trans_lt hc).not_ge⟩
  refine q _ ⟨_,sub_pos.2 ha,fun ψ p q => by nlinarith [L1 p]⟩ ?_
  --> ⊢ ∀ x ∈ …, x ≤ c
  rintro x ⟨ε,e,h⟩
  --> x ε : ℝ;  e : ε > 0
  --> h : ∀ (ψ : (Fin 54 → Space) → ℝ), S.IsState ψ → S.energy ψ ≤ S.groundEnergy + ε → x ≤ (fun ψ => ∫ (x : Fin 54 → Space), kinetic (fun x => 1) ψ x) ψ
  obtain ⟨φ,p,-⟩ := U (lt_add_one _)
  --> φ : (Fin 54 → Space) → ℝ;  p : S.IsState φ
  obtain ⟨_,⟨ψ,p,rfl⟩,l⟩ := exists_lt_of_csInf_lt (s := S.energy '' {ψ | S.IsState ψ}) ⟨_,φ,p,rfl⟩ (lt_min (lt_add_of_pos_right S.groundEnergy e) (lt_add_of_pos_right S.groundEnergy (sub_pos.2 hb)))
  --> ψ : (Fin 54 → Space) → ℝ;  p : ψ ∈ {ψ | S.IsState ψ}
  --> l : S.energy ψ < min (S.groundEnergy + ε) (S.groundEnergy + (c * (1 - lam 0) - (EU - EL 0)))
  rw [lt_min_iff] at l
  --> l : S.energy ψ < S.groundEnergy + ε ∧ S.energy ψ < S.groundEnergy + (c * (1 - lam 0) - (EU - EL 0))
  refine (h ψ p l.1.le).trans ?_
  --> ⊢ (fun ψ => ∫ (x : Fin 54 → Space), kinetic (fun x => 1) ψ x) ψ ≤ c
  have A := L0 p; have B := l.2; beta_reduce
  --> A : EL 0 + v ≤ S.energy ψ + (lam 0 - 1) * ∫ (X : Fin 54 → Space), kinetic (fun x => 1) ψ X
  --> B : S.energy ψ < S.groundEnergy + (c * (1 - lam 0) - (EU - EL 0))
  --> ⊢ ∫ (x : Fin 54 → Space), kinetic (fun x => 1) ψ x ≤ c
  generalize (∫ X, kinetic (fun _ => 1) ψ X) = T at A ⊢
  --> T : ℝ;  A : EL 0 + v ≤ S.energy ψ + (lam 0 - 1) * T  ⊢ T ≤ c
  refine le_of_mul_le_mul_right ?_ (sub_pos.2 l0); /-> ⊢ T * (1 - lam 0) ≤ c * (1 - lam 0) -/ linear_combination A+B.le+g
end
theorem main : Facts → Claim (129.2604) ∧ ¬Claim (510.0446) :=
  fun H => final H (H.2.2.2.2.2.2.2.2.2.2.2.2.2.2.1.2.2.2.2) (H.2.2.2.2.2.2.2.2.2.2.2.2.2.2.1.2.2.2.1)
```
